# C₄H₇BO in a plasma: bounds proved in Lean

## Problem

I want rigorous lower and upper bounds on the ground-state energy of the molecule C₄H₇BO (SMILES B=C(O)C(=C)C) in a plasma, in hartree. Between every two charges, 1/r becomes exp(−μr)/r, as in Debye's theory, with μ = 0.25 per bohr. Otherwise the Hamiltonian is the nonrelativistic Coulomb one, with fixed point nuclei, and the energy includes their repulsion. The Lean file below gives their positions in bohr.

## Result

The exact value is between -275.715 and -221.571. The bounds differ by 20% of the size of the lower one.

## The claim in Lean 4

```lean
import Mathlib

open MeasureTheory

abbrev Space := EuclideanSpace ℝ (Fin 3)

/-- `N` quantum particles: their masses, their potential energy, and a condition on their wave function. -/
structure Particles (N : ℕ) where
  mass : Fin N → ℝ
  potential : (Fin N → Space) → ℝ
  Allowed : ((Fin N → Space) → ℝ) → Prop

def Particles.IsState {N : ℕ} (S : Particles N) (ψ : (Fin N → Space) → ℝ) : Prop :=
  ContDiff ℝ (⊤ : ℕ∞) ψ ∧ HasCompactSupport ψ ∧ S.Allowed ψ ∧ ∫ x, ψ x ^ 2 = 1

noncomputable def kinetic {N : ℕ} (mass : Fin N → ℝ) (ψ : (Fin N → Space) → ℝ)
    (x : Fin N → Space) : ℝ :=
  ∑ i, ∑ k, fderiv ℝ ψ x (Pi.single i (EuclideanSpace.single k 1)) ^ 2 / (2 * mass i)

noncomputable def Particles.energy {N : ℕ} (S : Particles N) (ψ : (Fin N → Space) → ℝ) : ℝ :=
  ∫ x, (kinetic S.mass ψ x + S.potential x * ψ x ^ 2)

noncomputable def Particles.groundEnergy {N : ℕ} (S : Particles N) : ℝ :=
  sInf (S.energy '' {ψ | S.IsState ψ})

/-- The Pauli principle for electrons, of which the first `up` have spin up and the rest spin down. -/
def Pauli {N : ℕ} (up : ℕ) (ψ : (Fin N → Space) → ℝ) : Prop :=
  ∀ i j : Fin N, i ≠ j → (i.val < up ↔ j.val < up) → ∀ x, ψ (x ∘ Equiv.swap i j) = -ψ x

/-- The Coulomb energy of electrons at `x`, among nuclei given as (charge, position). -/
noncomputable def coulomb {N : ℕ} (nuclei : List (ℝ × Space)) (x : Fin N → Space) : ℝ :=
  ∑ i, ((∑ j ∈ Finset.Iio i, 1 / ‖x i - x j‖) - (nuclei.map fun n => n.1 / ‖x i - n.2‖).sum)

/-- The Coulomb repulsion of the nuclei, with each pair counted once. -/
noncomputable def nuclearRepulsion : List (ℝ × Space) → ℝ
  | [] => 0
  | n :: rest => (rest.map fun m => n.1 * m.1 / ‖n.2 - m.2‖).sum + nuclearRepulsion rest

/-- `N` electrons, `up` of them with spin up, among fixed nuclei. -/
noncomputable def molecule (N up : ℕ) (nuclei : List (ℝ × Space)) : Particles N where
  mass _ := 1
  potential x := coulomb nuclei x + nuclearRepulsion nuclei
  Allowed := Pauli up

/-- The same particles, with a further condition on their wave function. -/
def Particles.restrict {N : ℕ} (S : Particles N) (P : ((Fin N → Space) → ℝ) → Prop) : Particles N :=
  { S with Allowed := fun ψ => S.Allowed ψ ∧ P ψ }

/-- The same particles, with `V` added to their potential energy. -/
def Particles.perturb {N : ℕ} (S : Particles N) (V : (Fin N → Space) → ℝ) : Particles N :=
  { S with potential := fun x => S.potential x + V x }

/-- The energy levels, by the min-max principle. They are counted from 0, with multiplicity. -/
noncomputable def Particles.level {N : ℕ} (S : Particles N) (k : ℕ) : ℝ :=
  sInf {E | ∃ ψ : Fin (k + 1) → (Fin N → Space) → ℝ, ∀ c : Fin (k + 1) → ℝ, ∑ a, c a ^ 2 = 1 →
    S.IsState (∑ a, c a • ψ a) ∧ S.energy (∑ a, c a • ψ a) ≤ E}

noncomputable def mean {N : ℕ} (f ψ : (Fin N → Space) → ℝ) : ℝ :=
  ∫ x, f x * ψ x ^ 2

/-- The value of `A` in the ground state, or its least value if there are several: the lower limit of
`A ψ` as the energy of `ψ` tends to the lowest. -/
noncomputable def Particles.groundValue {N : ℕ} (S : Particles N) (A : ((Fin N → Space) → ℝ) → ℝ) : ℝ :=
  sSup {a | ∃ ε > 0, ∀ ψ, S.IsState ψ → S.energy ψ ≤ S.groundEnergy + ε → a ≤ A ψ}

/-- The repulsion of the nuclei, if two unit charges a distance `r` apart have the energy `v r`. -/
noncomputable def screenedRepulsion (v : ℝ → ℝ) : List (ℝ × Space) → ℝ
  | [] => 0
  | n :: rest => (rest.map fun m => n.1 * m.1 * v ‖n.2 - m.2‖).sum + screenedRepulsion v rest

/-- `molecule`, with `v r` in place of every `1 / r`. -/
noncomputable def screened (v : ℝ → ℝ) (N up : ℕ) (nuclei : List (ℝ × Space)) : Particles N where
  mass _ := 1
  potential x := screenedRepulsion v nuclei +
    ∑ i, ((∑ j ∈ Finset.Iio i, v ‖x i - x j‖) - (nuclei.map fun n => n.1 * v ‖x i - n.2‖).sum)
  Allowed := Pauli up

noncomputable def nuclei : List (ℝ × Space) :=
  [(5, !₂[0.004, -3.107, 1.935]), (6, !₂[0, -0.494, 1.455]), (8, !₂[-0.004, 1.461, 3.228]),
   (6, !₂[0.001, 0.404, -1.175]), (6, !₂[0.004, 2.857, -1.725]), (6, !₂[-0.003, -1.609, -3.177]),
   (1, !₂[0.008, -5.244, 2.286]), (1, !₂[0.001, 0.749, 4.897]), (1, !₂[0.004, 4.265, -0.261]),
   (1, !₂[0.005, 3.514, -3.651]), (1, !₂[1.646, -2.826, -2.978]), (1, !₂[-1.682, -2.789, -3.007]),
   (1, !₂[0.022, -0.763, -5.048])]

noncomputable def quantity : ℝ :=
  (screened (fun r => Real.exp (-0.25 * r) / r) 44 22 nuclei).groundEnergy

def Claim (bound : ℝ) : Prop :=
  bound ≤ quantity
```

## Numerical facts

These assertions were checked in ball arithmetic. The proof assumes them, as the proposition `Facts` about exact real numbers, with their definitions in the namespace `Numerics`. A body of `...` stands for an array in the certificate.

```python
bits = 128
def Z(A: Nat) -> Nat:
    return 5 if A == 0 else 8 if A == 2 else 6 if A < 6 else 1
def pos(A: Nat, d: Nat) -> Real:
    return (0.004 if d == 0 else -3.107 if d == 1 else 1.935) if A == 0 else (0 if d == 0 else -0.494 if d == 1 else 1.455) if A == 1 else (-0.004 if d == 0 else 1.461 if d == 1 else 3.228) if A == 2 else (0.001 if d == 0 else 0.404 if d == 1 else -1.175) if A == 3 else (0.004 if d == 0 else 2.857 if d == 1 else -1.725) if A == 4 else (-0.003 if d == 0 else -1.609 if d == 1 else -3.177) if A == 5 else (0.008 if d == 0 else -5.244 if d == 1 else 2.286) if A == 6 else (0.001 if d == 0 else 0.749 if d == 1 else 4.897) if A == 7 else (0.004 if d == 0 else 4.265 if d == 1 else -0.261) if A == 8 else (0.005 if d == 0 else 3.514 if d == 1 else -3.651) if A == 9 else (1.646 if d == 0 else -2.826 if d == 1 else -2.978) if A == 10 else (-1.682 if d == 0 else -2.789 if d == 1 else -3.007) if A == 11 else (0.022 if d == 0 else -0.763 if d == 1 else -5.048) if A == 12 else 0
def cg(k: Nat) -> Real: ...
def cl(k: Nat) -> Real: ...
def tk(k: Nat) -> Real: ...
def cu(k: Nat) -> Real: ...
def tu(k: Nat) -> Real: ...
def yv(r: Real) -> Real:
    return exp(-0.25*r)/r
def cf(p: Real) -> Real:
    return sqrt(pi/p)**3
def ov(a: Real, b: Real, d: Real) -> Real:
    return cf(a+b)*exp(-(a*b/(a+b))*d)
def vlo(r: Real) -> Real:
    return sum((cg(k)+cl(k))*exp(-tk(k)*r**2) for k in range(30))
def vhi(r: Real) -> Real:
    return sum(cu(k)*exp(-tu(k)*r**2) for k in range(14))
def rg(i: Nat) -> Real:
    return exp(i/100000)/10000000
assert all(0 <= cg(k) and 0 <= cl(k) and 0 < tk(k) for k in range(30))
assert all(0 <= cu(k) and 0 <= tu(k) for k in range(14))
assert vlo(0) <= yv(rg(0)) and vlo(rg(2100000)) <= 0.000001 and tu(0) == 0 and yv(rg(2100000)) <= cu(0)
assert all(vlo(rg(i)) <= yv(rg(i+1))+0.000001 and yv(rg(i)) <= vhi(rg(i+1))+0.0000001/rg(i+1)**2 for i in range(2100000))
def ea(a: Nat) -> Real: ...
def ex(a: Nat, d: Nat) -> Real: ...
def c0(i: Nat, a: Nat) -> Real: ...
@table(133,133)
def dab(a: Nat, b: Nat) -> Real:
    return sum((ex(a,d)-ex(b,d))**2 for d in range(3))
@table(133,133)
def Kab(a: Nat, b: Nat) -> Real:
    return exp(-(ea(a)*ea(b)/(ea(a)+ea(b)))*dab(a,b))
@table(133,133,3)
def Cab(a: Nat, b: Nat, d: Nat) -> Real:
    return (ea(a)*ex(a,d)+ea(b)*ex(b,d))/(ea(a)+ea(b))
@table(133,133)
def Sab(a: Nat, b: Nat) -> Real:
    return ov(ea(a),ea(b),dab(a,b))
@table(22,133)
def Sc(i: Nat, b: Nat) -> Real:
    return sum(c0(i,a)*Sab(a,b) for a in range(133))
@table(22,133)
def c1(i: Nat, a: Nat) -> Real:
    return c0(i,a)-sum((sum(Sc(i,b)*c1(j,b) for b in range(133))/sum(sum(c1(j,c)*Sab(c,b) for c in range(133))*c1(j,b) for b in range(133))*c1(j,a) if j < i else 0) for j in range(i))
@table(22)
def nr(i: Nat) -> Real:
    return sum(sum(c1(i,c)*Sab(c,b) for c in range(133))*c1(i,b) for b in range(133))
def c2(i: Nat, a: Nat) -> Real:
    return c1(i,a)/sqrt(nr(i))
@table(133,133)
def Pm(a: Nat, b: Nat) -> Real:
    return sum(c2(i,a)*c2(i,b) for i in range(22))
@table(133,133,14)
def e1(a: Nat, b: Nat, k: Nat) -> Real:
    return cu(k)*cf(ea(a)+ea(b)+tu(k))
@table(133,133,14)
def e2(a: Nat, b: Nat, k: Nat) -> Real:
    return (ea(a)+ea(b))*tu(k)/(ea(a)+ea(b)+tu(k))
def eri(a: Nat, b: Nat, c: Nat, d: Nat) -> Real:
    q = sum((Cab(a,b,k)-Cab(c,d,k))**2 for k in range(3))
    p = ea(a)+ea(b)
    return Kab(a,b)*Kab(c,d)*sum(e1(c,d,k)*ov(p,e2(c,d,k),q) for k in range(14))
def hw(a: Nat, b: Nat) -> Real:
    return 0.5 if a == b else 1
def Tab(a: Nat, b: Nat) -> Real:
    h = ea(a)*ea(b)/(ea(a)+ea(b))
    return 2*h*(3-2*h*dab(a,b))*Sab(a,b)
def Nab(a: Nat, b: Nat) -> Real:
    return sum(real(Z(A))*sum((cg(k)+cl(k))*(Kab(a,b)*ov(ea(a)+ea(b),tk(k),sum((Cab(a,b,d)-pos(A,d))**2 for d in range(3)))) for k in range(30)) for A in range(13))
def dN(A: Nat, B: Nat) -> Real:
    return sum((pos(A,d)-pos(B,d))**2 for d in range(3))
EN = sum((real(Z(A))*real(Z(B))*yv(sqrt(dN(A,B))) if A < B else 0) for A in range(13) for B in range(13))
ET = sum(Pm(a,b)*Tab(a,b) for a in range(133) for b in range(133))
EV = sum(Pm(a,b)*Nab(a,b) for a in range(133) for b in range(133))
assert all(0 < ea(a) for a in range(133)) and all(0 < nr(i) for i in range(22))
def ti(A: Nat, j: Nat) -> Nat: ...
def oi(A: Nat, j: Nat) -> Nat: ...
def chi(A: Nat, k: Nat, j: Nat) -> Real: ...
def sg(k: Nat, A: Nat, m: Nat) -> Real: ...
def bg(k: Nat, m: Nat) -> Real: ...
def lam(A: Nat) -> Real: ...
def ud(A: Nat, l: Nat, k: Nat, j: Nat) -> Real: ...
def JQ(q: Nat) -> Nat: ...
def DD(A: Nat, d: Nat, i: Nat) -> Nat: ...
def rr(j: Nat) -> Real:
    return (j/8000)**2
def th(A: Nat, j: Nat) -> Real:
    return ti(A,j//32)/2000000
@table(30,8,51201)
def gt(k: Nat, m: Nat, j: Nat) -> Real:
    return ov(2*tk(k),bg(k,m),rr(j)**2)/cf(4*tk(k))
def phl(A: Nat, k: Nat, j: Nat) -> Real:
    return sum(min(sg(k,A,m)*gt(k,m,j),sg(k,A,m)*(gt(k,m,j+1) if j < 51200 else 0)) for m in range(8))
def wn(j: Nat) -> Real:
    return -10000 if j == 0 else yv(rr(j))
@table(13,51201)
def VV(A: Nat, j: Nat) -> Real:
    return lam(A)-real(Z(A))*wn(j)+sum((cg(k)+cl(k)*chi(A,k,j//32))*phl(A,k,j)-cl(k)*chi(A,k,j//32)**2/2 for k in range(30))
def hh(j: Nat) -> Real:
    return rr(j+1)-rr(j)
def be(A: Nat, l: Nat, j: Nat) -> Real:
    return (0 if l == 1 and j < 4 else 2*real(l)*th(A,j))+min(VV(A,j)*rr(j)**2,VV(A,j)*rr(j+1)**2)
def ks(A: Nat, l: Nat, j: Nat) -> Real:
    return th(A,j)*rr(j)**2-abs(be(A,l,j))*hh(j)**2
def UU(A: Nat, l: Nat, k: Nat, j: Nat) -> Real:
    return ud(A,l,k,j//16)*rr(j)**2
def spring(k: Real, e: Nat, s: Real, p: Real, q: Real, x: Real) -> Real:
    return k-k*k/(k+s) if e == 0 else x*k/(k+s) if e < 3 else x-(p*p if e == 3 else p*q if e == 4 else q*q)/(k+s)
def kick(e: Nat, b: Real, u: Real, w: Real, s: Real, p: Real, q: Real, x: Real, y: Real, z: Real) -> Real:
    return s+b-2*(u*p+w*q)+u*u*x+2*u*w*y+w*w*z if e == 0 else p-u*x-w*y if e == 1 else q-u*y-w*z if e == 2 else x if e == 3 else y if e == 4 else z
@table(13,2,51201)
def kt(A: Nat, l: Nat, j: Nat) -> Real:
    return 2*ks(A,l,j)/hh(j)
@table(153598,13,2,6)
def Ric(n: Nat, A: Nat, l: Nat, e: Nat) -> Real:
    return (10000 if e == 3 or e == 5 else 0) if n == 0 else (kick(e,be(A,l,n//3+1)*hh(n//3+1),UU(A,l,0,n//3+1)*hh(n//3+1),UU(A,l,1,n//3+1)*hh(n//3+1),Ric(n-1,A,l,0),Ric(n-1,A,l,1),Ric(n-1,A,l,2),Ric(n-1,A,l,3),Ric(n-1,A,l,4),Ric(n-1,A,l,5)) if n%3 == 2 else spring(kt(A,l,(n+2)//3),e,Ric(n-1,A,l,0),Ric(n-1,A,l,1),Ric(n-1,A,l,2),Ric(n-1,A,l,e)))-(0.00000000001 if e == 0 or e == 3 or e == 5 else 0)
def St(A: Nat, l: Nat, j: Nat, e: Nat) -> Real:
    return Ric(3*j,A,l,e)
def de(a: Nat, b: Nat) -> Real:
    return 1 if a == b else 0
def bf(A: Nat, l: Nat, j: Nat, f: Real, x: Real, y: Real, g: Real, z: Real, w: Real) -> Real:
    return St(A,l,j,0)*f*g+St(A,l,j,1)*(f*z+x*g)+St(A,l,j,2)*(f*w+y*g)+St(A,l,j,3)*x*z+St(A,l,j,4)*(x*w+y*z)+St(A,l,j,5)*y*w
def mat(A: Nat, l: Nat, j: Nat, a: Nat, b: Nat) -> Real:
    u = UU(A,l,0,j+1)*hh(j+1)
    w = UU(A,l,1,j+1)*hh(j+1)
    return bf(A,l,j,de(a,0),de(a,3),de(a,4),de(b,0),de(b,3),de(b,4))+kt(A,l,j+1)*((de(a,0)-de(a,1))*(de(b,0)-de(b,1))+(de(a,2)-de(a,1))*(de(b,2)-de(b,1)))+be(A,l,j+1)*hh(j+1)*de(a,1)*de(b,1)-bf(A,l,j+1,de(a,2),de(a,3)+u*de(a,1),de(a,4)+w*de(a,1),de(b,2),de(b,3)+u*de(b,1),de(b,4)+w*de(b,1))
assert all(0 <= VV(A,0) and 0 <= VV(A,51200) and all(0 <= be(A,3,j) for j in range(51200)) for A in range(13))
assert all(St(A,l,0,0) == 0 and psd(3, lambda a, b: bf(A,l,51199,de(a,0),de(a,1),de(a,2),de(b,0),de(b,1),de(b,2))+de(a,1)*de(b,1)+de(a,2)*de(b,2)) and all(0 <= ks(A,l,j+1) and psd(5, lambda a, b: mat(A,l,j,a,b)) for j in range(51199)) for A in range(13) for l in range(2))
assert all(0 < bg(k,m) for k in range(30) for m in range(8))
assert all(0 <= chi(A,k,j) and chi(A,k,j)**2 <= oi(A,j)/1000000 for A in range(13) for k in range(30) for j in range(1601))
assert all(ti(A,j) <= ti(A,i) and oi(A,j) <= oi(A,i) for A in range(13) for j in range(1601) for i in range(j+1))
assert all(JQ(q) <= 1600 and (JQ(q) == 0 or rr(32*JQ(q))**2*6400 <= q) for q in range(400001))
assert all(DD(A,d,i) == 0 or (0 < i and sqrt(DD(A,d,i)) <= real(i)-700-80*pos(A,d)) or (i < 1399 and sqrt(DD(A,d,i)) <= 80*pos(A,d)+699-real(i)) for A in range(13) for d in range(3) for i in range(1400))
def JJ(A: Nat, i: Nat, j: Nat, k: Nat) -> Nat:
    return JQ(min(400000,DD(A,0,i)+DD(A,1,j)+DD(A,2,k)))
def DB(A: Nat, b: Nat) -> Nat: ...
def JB(A: Nat, i: Nat, j: Nat, b: Nat) -> Nat:
    return JQ(min(400000,DD(A,0,i)+DD(A,1,j)+DB(A,b)))
assert all(JQ(q) <= JQ(q+1) for q in range(400000)) and all(DB(A,k//20) <= DD(A,2,k) for A in range(13) for k in range(1400)) and all((sum(ti(A,JB(A,i,j,b)) for A in range(13)) <= 999600 and sum(oi(A,JB(A,i,j,b)) for A in range(13)) <= 1000000) or all(sum(ti(A,JJ(A,i,j,20*b+k)) for A in range(13)) <= 999600 and sum(oi(A,JJ(A,i,j,20*b+k)) for A in range(13)) <= 1000000 for k in range(20)) for i in range(1400) for j in range(1400) for b in range(70))
def Dm(k: Nat, A: Nat, B: Nat) -> Real:
    return sum(sg(k,A,m)*sg(k,B,n)*ov(bg(k,m),bg(k,n),dN(A,B)) for m in range(8) for n in range(8))/cf(4*tk(k))
def cost(A: Nat, l: Nat, k: Nat) -> Real:
    return sum(ud(A,l,k,(j+1)//16)**2*rr(j+1)**2*hh(j+1) for j in range(51199))
def CA(A: Nat) -> Real:
    return sum(cost(A,0,k)+3*cost(A,1,k) for k in range(2))
ED = sum(cg(k)*(44+sum(Dm(k,A,B) for A in range(13) for B in range(13)))+cl(k)*sum(Dm(k,A,A) for A in range(13)) for k in range(30))
LB = EN-ED/2-44*sum(lam(A) for A in range(13))-2*sum(CA(A) for A in range(13))-0.001
assert -275.715 <= show(LB)
EE = sum(hw(a,b)*sum((2*hw(a,c)*sum(hw(c,d)*((8*Pm(a,b)*Pm(c,d)-2*Pm(a,c)*Pm(b,d)-2*Pm(a,d)*Pm(b,c))*eri(a,b,c,d)) for d in range(c+1)) if c <= a else 0) for c in range(133)) for a in range(133) for b in range(a+1))
UB = EN+1.00008*ET-2*EV+EE+0.002
assert show(UB) < -221.571
```

## Proof

Comments that start with `-->` or `/->` are Lean's own output: what is new in the first goal and its hypotheses before the next tactic, apart from very long entries. In them, … is a subterm that hasn't changed since that goal or hypothesis was last shown.

```lean
open MeasureTheory Finset Numerics set_option maxHeartbeats 1000000 set_option autoImplicit false noncomputable section

abbrev Sp := Metric.sphere (0:Space) 1
def sm : Measure Sp := (volume : Measure Space).toSphere
instance : IsFiniteMeasure sm := by unfold sm; infer_instance
abbrev Smo {E} [NormedAddCommGroup E] [NormedSpace ℝ E] (f:E→ℝ) := ContDiff ℝ (⊤:ℕ∞) f
def ee (k:Fin 3) : Space := EuclideanSpace.single k 1
def gr (f:Space→ℝ) (x:Space) := ∑ k, fderiv ℝ f x (ee k)^2
lemma nsq (x:Space) : ‖x‖^2=∑ k, x k^2 := by simp [EuclideanSpace.norm_sq_eq]
lemma sp1 (w:Sp) : w.1 0^2+w.1 1^2+w.1 2^2=1 := by
  simpa [Fin.sum_univ_three] using (nsq w.1).symm
lemma si {f:Sp→ℝ} (h:Continuous f) : Integrable f sm :=
  h.integrable_of_hasCompactSupport (.of_compactSpace _)
lemma scont {F:ℝ→Sp→ℝ} (h:Continuous F.uncurry) : Continuous fun r=>∫ w,F r w ∂sm := by
  simpa using continuous_parametric_integral_of_continuous (μ:=sm) h isCompact_univ
lemma sder (F D:ℝ→Sp→ℝ) (h:Continuous F.uncurry) (g:Continuous D.uncurry)
    (d:∀ r w,HasDerivAt (F · w) (D r w) r) (r:ℝ) :
    HasDerivAt (fun r=>∫ w,F r w ∂sm) (∫ w,D r w ∂sm) r := …  -- left out, as it's proved elsewhere
lemma polar {F:Space→ℝ} (h:Integrable F) :
    IntegrableOn (fun r:ℝ=>r^2*∫ w,F (r•w.1) ∂sm) (Set.Ioi 0) ∧
    ∫ x,F x = ∫ r in Set.Ioi (0:ℝ),r^2*∫ w,F (r•w.1) ∂sm := …  -- left out, as it's proved elsewhere
open Pointwise in
lemma sinv (e:Space≃ₗᵢ[ℝ]Space) {f:Space→ℝ} (h:Continuous f) : ∫ w,f (e w.1) ∂sm=∫ w,f w.1 ∂sm := …  -- left out, as it's proved elsewhere
def Jv (k:Fin 3) (x:Space) : Space := x (k+1)•ee (k+2)-x (k+2)•ee (k+1)
def rot (k:Fin 3) (t:ℝ) (x:Space) : Space := x k•ee k+Real.cos t•(x-x k•ee k)+Real.sin t•Jv k x
lemma rotI (k t) : ∃ e:Space≃ₗᵢ[ℝ]Space,∀ x,e x=rot k t x := by
  refine ⟨LinearIsometry.toLinearIsometryEquiv ⟨⟨⟨rot k t,?_⟩,?_⟩,?_⟩ rfl,fun _=>rfl⟩
  --> ⊢ ∀ (x y : Space), rot k t (x + y) = rot k t x + rot k t y
  · intro x y; simp only [rot,Jv,PiLp.add_apply]; /-> x y : Space  ⊢ (long) -/ module
  --> ⊢ ∀ (m : ℝ) (x : Space), { toFun := rot k t, map_add' := ⋯ }.toFun (m • x) = (RingHom.id ℝ) m • { toFun := rot k t, map_add' := ⋯ }.toFun x
  · intro x y; simp only [rot,Jv,PiLp.smul_apply,smul_eq_mul,RingHom.id_apply]; /-> x : ℝ;  y : Space  ⊢ (x * y.ofLp k) • ee k + Real.cos t • (x • y - (x * y.ofLp k) • ee k) + Real.sin t • ((x * y.ofLp (k + 1)) • ee (k + 2) - (x * y.ofLp (k + 2)) • ee (k + 1)) = x • (y.ofLp k • ee k + Real.cos t • (y - y.ofLp k • ee k) + Real.sin t • (y.ofLp (k + 1) • ee (k + 2) - y.ofLp (k + 2) • ee (k + 1))) -/ module
  --> ⊢ ∀ (x : Space), ‖{ toFun := rot k t, map_add' := ⋯, map_smul' := ⋯ } x‖ = ‖x‖
  · intro x
    --> x : Space
    change ‖rot k t x‖=_
    --> ⊢ ‖rot k t x‖ = ‖x‖
    rw [←sq_eq_sq₀ (norm_nonneg _) (norm_nonneg _),nsq,nsq]
    --> ⊢ ∑ k_1, (rot k t x).ofLp k_1 ^ 2 = ∑ k, x.ofLp k ^ 2
    have := Real.sin_sq_add_cos_sq t
    --> this : Real.sin t ^ 2 + Real.cos t ^ 2 = 1
    fin_cases k <;> simp [Fin.sum_univ_three,rot,Jv,ee] <;> grind
lemma Lzero {f:Space→ℝ} (h:Smo f) (k) : ∫ w,fderiv ℝ f w.1 (Jv k w.1) ∂sm=0 := by
  have c := h.continuous
  --> c : Continuous f
  have d := h.continuous_fderiv (by simp)
  --> d : Continuous (fderiv ℝ f)
  have := sder (fun t w=>f (rot k t w)) (fun t w=>fderiv ℝ f (rot k t w) ((-Real.sin t)•(w.1-w.1 k•ee k)+Real.cos t•Jv k w))
    (by unfold rot Jv; fun_prop) (by unfold rot Jv; fun_prop) (fun t w=>
      (h.differentiable (by simp) _).hasFDerivAt.comp_hasDerivAt t ((((Real.hasDerivAt_cos t).smul_const _).const_add _).add ((Real.hasDerivAt_sin t).smul_const _))) 0
  --> this : HasDerivAt (fun r => ∫ (w : ↑Sp), f (rot k r ↑w) ∂sm) (∫ (w : ↑Sp), (fderiv ℝ f (rot k 0 ↑w)) (-Real.sin 0 • (↑w - (↑w).ofLp k • ee k) + Real.cos 0 • Jv k ↑w) ∂sm) 0
  have e (t) : ∫ w,f (rot k t w.1) ∂sm=∫ w,f w.1 ∂sm := by
    obtain ⟨e,he⟩ := rotI k t
    --> e : Space ≃ₗᵢ[ℝ] Space;  he : ∀ (x : Space), e x = rot k t x
    simpa only [he] using sinv e c
  simp only [e] at this
  --> this : HasDerivAt (fun r => ∫ (w : ↑Sp), f ↑w ∂sm) … 0
  simpa [rot] using this.unique (hasDerivAt_const _ _)
def SV : Subalgebra ℝ (Space→ℝ) where
  carrier := {f | Smo f}
  mul_mem' {a b} (h:Smo a) (g:Smo b) := h.mul g
  add_mem' {a b} (h:Smo a) (g:Smo b) := h.add g
  algebraMap_mem' c := show Smo (fun _:Space=>c) from contDiff_const
lemma svs (f:SV) : Smo f.1 := f.2
lemma svd (f:SV) (x) : DifferentiableAt ℝ f.1 x := (svs f).differentiable (by simp) x
@[fun_prop] lemma svc (f:SV) : Continuous f.1 := (svs f).continuous
def LL (k:Fin 3) : SV→ₗ[ℝ]SV where
  toFun f := ⟨fun x=>fderiv ℝ f.1 x (Jv k x),show Smo (fun x=>fderiv ℝ f.1 x (Jv k x)) from ContDiff.clm_apply ((svs f).fderiv_right (by simp)) (by unfold Jv; /-> ⊢ ContDiff ℝ ↑⊤ fun x => x.ofLp (k + 1) • ee (k + 2) - x.ofLp (k + 2) • ee (k + 1) -/ fun_prop)⟩
  map_add' f g := by ext x; /-> x : Space  ⊢ ↑⟨fun x => (fderiv ℝ (↑(f + g)) x) (Jv k x), ⋯⟩ x = ↑(⟨fun x => (fderiv ℝ (↑f) x) (Jv k x), ⋯⟩ + ⟨fun x => (fderiv ℝ (↑g) x) (Jv k x), ⋯⟩) x -/ simp [fderiv_add (svd f x) (svd g x)]
  map_smul' c f := by ext x; /-> x : Space  ⊢ ↑⟨fun x => (fderiv ℝ (↑(c • f)) x) (Jv k x), ⋯⟩ x = ↑((RingHom.id ℝ) c • ⟨fun x => (fderiv ℝ (↑f) x) (Jv k x), ⋯⟩) x -/ simp [fderiv_const_smul (svd f x)]
lemma LLa (k f x) : (LL k f).1 x=fderiv ℝ f.1 x (Jv k x) := rfl
lemma Lmul (k) (f g:SV) : LL k (f*g)=f*LL k g+g*LL k f := by
  ext x; /-> x : Space  ⊢ ↑((LL k) (f * g)) x = ↑(f * (LL k) g + g * (LL k) f) x -/ simp [LLa,fderiv_mul (svd f x) (svd g x)]
@[simp] lemma Lone (k) : LL k 1=0 := by ext x; /-> x : Space  ⊢ ↑((LL k) 1) x = ↑0 x -/ simp [LLa]
def XX (i:Fin 3) : SV := ⟨fun x=>x i,by change ContDiff ℝ (⊤:ℕ∞) (fun x:Space=>x i); fun_prop⟩
lemma LX (k i) : LL k (XX i)=(if i=k+2 then XX (k+1) else 0)-(if i=k+1 then XX (k+2) else 0) := by
  ext x
  --> x : Space
  --> ⊢ ↑((LL k) (XX i)) x = ↑((if i = k + 2 then XX (k + 1) else 0) - if i = k + 1 then XX (k + 2) else 0) x
  have : fderiv ℝ (XX i).1 x=EuclideanSpace.proj i := (EuclideanSpace.proj i : Space→L[ℝ]ℝ).fderiv
  rw [LLa,this]
  --> ⊢ (EuclideanSpace.proj i) (Jv k x) = …
  fin_cases k <;> fin_cases i <;> simp [Jv,ee,XX]
def res : SV→ₐ[ℝ]C(Sp,ℝ) where
  toFun f := ⟨fun w=>f.1 w,(svc f).comp continuous_subtype_val⟩
  map_one' := rfl
  map_zero' := rfl
  map_mul' _ _ := rfl
  map_add' _ _ := rfl
  commutes' _ := rfl
def io : SV→ₗ[ℝ]Lp ℝ 2 sm := (ContinuousMap.toLp 2 sm ℝ).toLinearMap.comp res.toLinearMap
def II : SV→ₗ[ℝ]ℝ where
  toFun f := ∫ w,f.1 w.1 ∂sm
  map_add' f g := integral_add (si (res f).2) (si (res g).2)
  map_smul' c f := integral_const_mul c _
lemma ioi (f g:SV) : inner ℝ (io f) (io g)=II (f*g) := by
  rw [mul_comm]; /-> ⊢ inner ℝ (io f) (io g) = II (g * f) -/ exact ContinuousMap.inner_toLp sm (res f) (res g)
lemma IL (k f) : II (LL k f)=0 := Lzero (svs f) k
lemma Ipos (f:SV) : 0≤ II (f*f) := by rw [←ioi]; /-> ⊢ 0 ≤ inner ℝ (io f) (io f) -/ exact real_inner_self_nonneg
def La : SV→ₗ[ℝ]SV := -∑ k,(LL k).comp (LL k)
lemma Laa (f) : La f= -∑ k,LL k (LL k f) := by simp [La]
lemma LaB (f g:SV) : II (f*La g)=∑ k,II (LL k g*LL k f) := by
  have : f*La g= -∑ k,f*LL k (LL k g) := by rw [Laa,←mul_sum]; /-> ⊢ f * -∑ k, (LL k) ((LL k) g) = -(f * ∑ i, (LL i) ((LL i) g)) -/ ring
  rw [this,map_neg,map_sum,←sum_neg_distrib]
  --> ⊢ ∑ x, -II (f * (LL x) ((LL x) g)) = ∑ k, II ((LL k) g * (LL k) f)
  refine sum_congr rfl fun k _=>?_
  --> k : Fin 3;  x✝ : k ∈ univ  ⊢ -II (f * (LL k) ((LL k) g)) = II ((LL k) g * (LL k) f)
  have := IL k (f*LL k g)
  --> this : II ((LL k) (f * (LL k) g)) = 0
  rw [Lmul,map_add] at this; /-> this : II (f * (LL k) ((LL k) g)) + II ((LL k) g * (LL k) f) = 0 -/ linarith
lemma Las (f g:SV) : inner ℝ (io f) (io (La g))=inner ℝ (io (La f)) (io g) := by
  rw [ioi,ioi,mul_comm (La f),LaB,LaB]; /-> ⊢ ∑ k, II ((LL k) g * (LL k) f) = ∑ k, II ((LL k) f * (LL k) g) -/ simp only [mul_comm]
lemma LaX (i) : La (XX i)=(2:ℝ)•XX i := by
  rw [two_smul]
  --> ⊢ La (XX i) = XX i + XX i
  fin_cases i <;> simp [Laa,Fin.sum_univ_three,LX]
abbrev Po := MvPolynomial (Fin 3) ℝ
def pe : Po→ₐ[ℝ]SV := MvPolynomial.aeval XX
section
open MvPolynomial
def lp' (k:Fin 3) (p:Po) : Po := X (k+1)*pderiv (k+2) p-X (k+2)*pderiv (k+1) p
lemma peX (i) : pe (X i)=XX i := aeval_X _ _
lemma Lpe (k p) : LL k (pe p)=pe (lp' k p) := by
  induction p using MvPolynomial.induction_on with
  --> a : ℝ  ⊢ (LL k) (pe (C a)) = pe (lp' k (C a))
  | C a => simp [lp',pe,Algebra.algebraMap_eq_smul_one]
  --> p q : MvPolynomial (Fin 3) ℝ;  a : (LL k) (pe p) = pe (lp' k p);  b : (LL k) (pe q) = pe (lp' k q)
  --> ⊢ (LL k) (pe (p + q)) = pe (lp' k (p + q))
  | add p q a b => simp [a,b,lp']; /-> ⊢ pe (X (k + 1)) * pe ((pderiv (k + 2)) p) - pe (X (k + 2)) * pe ((pderiv (k + 1)) p) + (pe (X (k + 1)) * pe ((pderiv (k + 2)) q) - pe (X (k + 2)) * pe ((pderiv (k + 1)) q)) = pe (X (k + 1)) * (pe ((pderiv (k + 2)) p) + pe ((pderiv (k + 2)) q)) - pe (X (k + 2)) * (pe ((pderiv (k + 1)) p) + pe ((pderiv (k + 1)) q)) -/ ring
  | mul_X p i a =>
    --> p : MvPolynomial (Fin 3) ℝ;  i : Fin 3;  a : (LL k) (pe p) = pe (lp' k p)
    --> ⊢ (LL k) (pe (p * X i)) = pe (lp' k (p * X i))
    rw [map_mul,Lmul,a,peX,LX]
    --> ⊢ pe p * ((if i = k + 2 then XX (k + 1) else 0) - if i = k + 1 then XX (k + 2) else 0) + XX i * pe (lp' k p) = pe (lp' k (p * X i))
    fin_cases k <;> fin_cases i <;> simp [lp',peX,pderiv_X] <;> ring
lemma pcomm (i j) (p:Po) : pderiv i (pderiv j p)=pderiv j (pderiv i p) := by
  induction p using MvPolynomial.induction_on with
  | C a => simp
  | add p q a b => simp [a,b]
  | mul_X p k a => by_cases h:k=i <;> by_cases g:k=j <;> simp [pderiv_X,Pi.single_apply,a,apply_ite (pderiv i),apply_ite (pderiv j)] <;> ring
lemma Lah {p:Po} {d} (h:p.IsHomogeneous d) : io (La (pe p))=((d:ℝ)*(d+1))•io (pe p)-io (pe (∑ i,pderiv i (pderiv i p))) := by
  let E : Po→Po := fun p=>∑ i,X i*pderiv i p
  have e : E p=d•p := h.sum_X_mul_pderiv
  have e' : E (d•p)=d•E p := by simp only [E,map_nsmul,mul_smul_comm,Finset.smul_sum]
  have k : -∑ k,lp' k (lp' k p)=E (E p)+E p-(X 0^2+X 1^2+X 2^2)*∑ i,pderiv i (pderiv i p) := by
    simp [E,lp',Fin.sum_univ_three,pderiv_X,pcomm 1 0,pcomm 2 0,pcomm 2 1]; ring
  have r (q:Po) : io (pe ((X 0^2+X 1^2+X 2^2)*q))=io (pe q) := by
    refine congrArg (ContinuousMap.toLp 2 sm ℝ) (?_ : res _=res _)
    --> ⊢ res (pe ((X 0 ^ 2 + X 1 ^ 2 + X 2 ^ 2) * q)) = res (pe q)
    ext w; change (pe _).1 w.1=(pe q).1 w.1; /-> w : ↑Sp  ⊢ ↑(pe ((X 0 ^ 2 + X 1 ^ 2 + X 2 ^ 2) * q)) ↑w = ↑(pe q) ↑w -/ simp [peX,XX,sp1]
  have : La (pe p)=pe (-∑ k,lp' k (lp' k p)) := by simp [Laa,Lpe]
  rw [this,k,e,e',e]; simp only [map_sub,map_add,r,map_nsmul]; /-> ⊢ d • d • io (pe p) + d • io (pe p) - … = (↑d * (↑d + 1)) • io (pe p) - io (pe (∑ i, (pderiv i) ((pderiv i) p))) -/ module
end
lemma pdense : DenseRange fun p=>io (pe p) := by
  have : DenseRange (res.comp pe) := by
    intro f
    --> f : C(↑Sp, ℝ)  ⊢ f ∈ closure (Set.range ⇑(res.comp pe))
    refine ContinuousMap.continuousMap_mem_subalgebra_closure_of_separatesPoints (res.comp pe).range ?_ f
    --> ⊢ (res.comp pe).range.SeparatesPoints
    intro x y h
    --> x y : ↑Sp;  h : x ≠ y  ⊢ ∃ f ∈ (fun f => ⇑f) '' ↑(res.comp pe).range, f x ≠ f y
    obtain ⟨i,hi⟩ : ∃ i,x.1 i≠y.1 i := by
      by_contra! q; /-> q : ∀ (i : Fin 3), (↑x).ofLp i = (↑y).ofLp i  ⊢ False -/ exact h (by ext i; /-> i : Fin 3  ⊢ (↑x).ofLp i = (↑y).ofLp i -/ exact q i)
    exact ⟨_,⟨res (XX i),⟨.X i,by simp [peX]⟩,rfl⟩,hi⟩
  exact (ContinuousMap.toLp_denseRange ℝ sm ℝ (p:=2) (by simp)).comp this (ContinuousLinearMap.continuous _)
lemma gap (g:SV) (h0:inner ℝ (io g) (io 1)=0) (h1:∀ i,inner ℝ (io g) (io (XX i))=0) :
    6*inner ℝ (io g) (io g)≤ inner ℝ (io g) (io (La g)) := by
  let E : ℕ→Submodule ℝ SV := fun l=>
    { carrier := {y | io (La y)=((l:ℝ)*(l+1))•io y ∧ (l<2→inner ℝ (io g) (io y)=0)}
      zero_mem' := by simp
      add_mem' := fun a b=>⟨by simp [a.1,b.1],fun h=>by simp [inner_add_right,a.2 h,b.2 h]⟩
      smul_mem' := fun c y a=>⟨by simp only [map_smul,a.1]; module,fun h=>by simp [inner_smul_right,a.2 h]⟩ }
  have key (d:ℕ) : ∀ p:Po,p.IsHomogeneous d→∃ y:ℕ→SV,(∀ l,y l∈E l) ∧ io (pe p)=∑ l∈range (d+1),io (y l) := by
    induction d using Nat.strong_induction_on with | _ d ih => ?_
    --> ih : ∀ m < d, ∀ (p : Po), MvPolynomial.IsHomogeneous p m → ∃ y, (∀ (l : ℕ), y l ∈ E l) ∧ io (pe p) = ∑ l ∈ range (m + 1), io (y l)
    intro p hp
    --> p : Po;  hp : MvPolynomial.IsHomogeneous p d
    by_cases hd:d<2
    --> hd : d < 2
    · have : pe p∈E d := by
        interval_cases d
        --> ih : ∀ m < 0, ∀ (p : Po), MvPolynomial.IsHomogeneous p m → ∃ y, (∀ (l : ℕ), y l ∈ E l) ∧ io (pe p) = ∑ l ∈ range (m + 1), io (y l)
        --> hp : MvPolynomial.IsHomogeneous p 0;  hd : 0 < 2  ⊢ pe p ∈ E 0
        · rw [MvPolynomial.totalDegree_eq_zero_iff_eq_C.1 (Nat.le_zero.1 hp.totalDegree_le),pe,MvPolynomial.aeval_C,Algebra.algebraMap_eq_smul_one]
          --> ⊢ MvPolynomial.coeff 0 p • 1 ∈ E 0
          exact (E 0).smul_mem _ ⟨by simp [Laa],fun _=>h0⟩
        --> ih : ∀ m < 1, ∀ (p : Po), MvPolynomial.IsHomogeneous p m → ∃ y, (∀ (l : ℕ), y l ∈ E l) ∧ io (pe p) = ∑ l ∈ range (m + 1), io (y l)
        --> hp : MvPolynomial.IsHomogeneous p 1;  hd : 1 < 2  ⊢ pe p ∈ E 1
        · have : MvPolynomial.homogeneousSubmodule (Fin 3) ℝ 1≤ (E 1).comap pe.toLinearMap := by
            rw [MvPolynomial.homogeneousSubmodule_one_eq_span_X,Submodule.span_le]
            --> ⊢ Set.range MvPolynomial.X ⊆ ↑(Submodule.comap pe.toLinearMap (E 1))
            rintro _ ⟨i,rfl⟩
            --> i : Fin 3  ⊢ MvPolynomial.X i ∈ ↑(Submodule.comap pe.toLinearMap (E 1))
            change pe _∈E 1
            --> ⊢ pe (MvPolynomial.X i) ∈ E 1
            rw [peX]; /-> ⊢ XX i ∈ E 1 -/ exact ⟨by norm_num [LaX],fun _=>h1 i⟩
          exact this hp
      refine ⟨fun l=>if l=d then pe p else 0,fun l=>?_,by simp [apply_ite io]⟩
      --> l : ℕ  ⊢ (fun l => if l = d then pe p else 0) l ∈ E l
      by_cases h:l=d <;> simp [h,this]
    --> hd : ¬d < 2
    obtain ⟨n,rfl⟩ : ∃ n,d=n+2 := ⟨d-2,by omega⟩
    --> ⊢ ∃ y, (∀ (l : ℕ), y l ∈ E l) ∧ io (pe p) = ∑ l ∈ range (n + 2 + 1), io (y l)
    obtain ⟨y,hy,e⟩ := ih n (by omega) (∑ i,MvPolynomial.pderiv i (MvPolynomial.pderiv i p)) (MvPolynomial.IsHomogeneous.sum _ _ _ fun i _=>hp.pderiv.pderiv)
    --> y : ℕ → ↥SV;  hy : ∀ (l : ℕ), y l ∈ E l
    --> e : io (pe (∑ i, (MvPolynomial.pderiv i) ((MvPolynomial.pderiv i) p))) = ∑ l ∈ range (n + 1), io (y l)
    let D:ℝ := ((n+2:ℕ):ℝ)*((n+2:ℕ)+1)
    let z : ℕ→SV := fun l=>((l:ℝ)*(l+1)-D)⁻¹•y l
    have t : pe p+∑ l∈range (n+1),z l∈E (n+2) := by
      refine ⟨?_,fun h=>absurd h hd⟩
      --> ⊢ io (La (pe p + ∑ l ∈ range (n + 1), z l)) = (↑(n + 2) * (↑(n + 2) + 1)) • io (pe p + ∑ l ∈ range (n + 1), z l)
      have : ∀ l∈range (n+1),io (La (z l))=io (y l)+D•io (z l) := by
        intro l hl
        --> l : ℕ;  hl : l ∈ range (n + 1)
        have : (l:ℝ)*(l+1)-D≠0 := by
          have : (l:ℝ)<n+1 := by exact_mod_cast mem_range.1 hl
          simp only [D]; push_cast; /-> ⊢ ↑l * (↑l + 1) - (↑n + 2) * (↑n + 2 + 1) ≠ 0 -/ nlinarith [l.cast_nonneg (α:=ℝ)]
        simp only [z,map_smul,(hy l).1]; match_scalars; field_simp; /-> ⊢ ↑l * (↑l + 1) = ↑l * (↑l + 1) - D + D -/ ring
      rw [map_add,map_add,Lah hp,e]
      --> ⊢ (↑(n + 2) * (↑(n + 2) + 1)) • io (pe p) - ∑ l ∈ range (n + 1), io (y l) + io (La (∑ l ∈ range (n + 1), z l)) = …
      simp only [map_add,map_sum]
      --> ⊢ … + ∑ x ∈ range (n + 1), io (La (z x)) = (↑(n + 2) * (↑(n + 2) + 1)) • (io (pe p) + ∑ x ∈ range (n + 1), io (z x))
      rw [sum_congr rfl this,sum_add_distrib,←smul_sum]; simp only [D]; /-> ⊢ … + (∑ l ∈ range (n + 1), io (y l) + (↑(n + 2) * (↑(n + 2) + 1)) • ∑ x ∈ range (n + 1), io (z x)) = … -/ module
    refine ⟨fun l=>if l<n+1 then -z l else if l=n+2 then pe p+∑ l∈range (n+1),z l else 0,fun l=>?_,?_⟩
    --> l : ℕ
    --> ⊢ (fun l => if l < n + 1 then -z l else if l = n + 2 then pe p + ∑ l ∈ range (n + 1), z l else 0) l ∈ E l
    · dsimp only; split_ifs with a b
      --> a : l < n + 1  ⊢ -z l ∈ E l
      exacts [(E l).neg_mem ((E l).smul_mem _ (hy l)),b ▸ t,(E l).zero_mem]
    --> ⊢ io (pe p) = ∑ l ∈ range (n + 2 + 1), io ((fun l => if l < n + 1 then -z l else if l = n + 2 then pe p + ∑ l ∈ range (n + 1), z l else 0) l)
    · rw [sum_range_succ,sum_range_succ]; dsimp only
      --> ⊢ io (pe p) = ∑ x ∈ range (n + 1), io (if x < n + 1 then -z x else if x = n + 2 then pe p + ∑ l ∈ range (n + 1), z l else 0) + io (if n + 1 < n + 1 then -z (n + 1) else if n + 1 = n + 2 then pe p + ∑ l ∈ range (n + 1), z l else 0) + io (if n + 2 < n + 1 then -z (n + 2) else if n + 2 = n + 2 then pe p + ∑ l ∈ range (n + 1), z l else 0)
      rw [sum_congr rfl fun l hl=>congrArg io (if_pos (mem_range.1 hl))]
      --> ⊢ io (pe p) = ∑ l ∈ range (n + 1), io (-z l) + … + …
      simp
  have k2 (p:Po) : io (pe p)∈(⨆ l,E l).map io := by
    rw [←p.sum_homogeneousComponent,map_sum,map_sum]
    --> ⊢ ∑ x ∈ range (MvPolynomial.totalDegree p + 1), io (pe ((MvPolynomial.homogeneousComponent x) p)) ∈ Submodule.map io (⨆ l, E l)
    refine Submodule.sum_mem _ fun d _=>?_
    --> d : ℕ;  x✝ : d ∈ range (MvPolynomial.totalDegree p + 1)
    --> ⊢ io (pe ((MvPolynomial.homogeneousComponent d) p)) ∈ Submodule.map io (⨆ l, E l)
    obtain ⟨y,hy,e⟩ := key d _ (MvPolynomial.homogeneousComponent_isHomogeneous d p)
    --> y : ℕ → ↥SV;  hy : ∀ (l : ℕ), y l ∈ E l
    --> e : io (pe ((MvPolynomial.homogeneousComponent d) p)) = ∑ l ∈ range (d + 1), io (y l)
    rw [e]; /-> ⊢ ∑ l ∈ range (d + 1), io (y l) ∈ Submodule.map io (⨆ l, E l) -/ exact Submodule.sum_mem _ fun l _=>⟨_,Submodule.mem_iSup_of_mem l (hy l),rfl⟩
  suffices ∀ u,12*inner ℝ (io g) u-6*inner ℝ u u≤ inner ℝ (io g) (io (La g)) by linarith [this (io g)]
  intro u
  --> u : ↥(Lp ℝ 2 sm)
  refine pdense.induction_on u (isClosed_le (by fun_prop) (by fun_prop)) fun p=>?_
  --> p : Po
  --> ⊢ 12 * inner ℝ (io g) (io (pe p)) - 6 * inner ℝ (io (pe p)) (io (pe p)) ≤ inner ℝ (io g) (io (La g))
  obtain ⟨q,hq,e⟩ := k2 p
  --> q : ↥SV;  hq : q ∈ ↑(⨆ l, E l);  e : io q = io (pe p)
  obtain ⟨y,hy,rfl⟩ := (Submodule.mem_iSup_iff_exists_finsupp _ _).1 hq
  --> y : ℕ →₀ ↥SV;  hy : ∀ (i : ℕ), y i ∈ E i;  hq : (y.sum fun _i xi => xi) ∈ ↑(⨆ l, E l)
  --> e : io (y.sum fun _i xi => xi) = io (pe p)
  rw [←e,Finsupp.sum]
  --> ⊢ 12 * inner ℝ (io g) (io (∑ a ∈ y.support, y a)) - 6 * inner ℝ (io (∑ a ∈ y.support, y a)) (io (∑ a ∈ y.support, y a)) ≤ inner ℝ (io g) (io (La g))
  have o (l m) (h:m≠l) : inner ℝ (io (y l)) (io (y m))=0 := by
    have := Las (y l) (y m)
    --> this : inner ℝ (io (y l)) (io (La (y m))) = inner ℝ (io (La (y l))) (io (y m))
    rw [(hy l).1,(hy m).1,inner_smul_right,real_inner_smul_left] at this
    --> this : ↑m * (↑m + 1) * inner ℝ (io (y l)) (io (y m)) = ↑l * (↑l + 1) * inner ℝ (io (y l)) (io (y m))
    by_contra n
    --> n : ¬inner ℝ (io (y l)) (io (y m)) = 0  ⊢ False
    have : m*(m+1)=l*(l+1) := by exact_mod_cast mul_right_cancel₀ n this
    rcases h.lt_or_gt with h|h <;> nlinarith
  have dg (a b:ℕ→ℝ) : inner ℝ (∑ l∈y.support,a l•io (y l)) (∑ l∈y.support,b l•io (y l))=∑ l∈y.support,a l*(b l*inner ℝ (io (y l)) (io (y l))) := by
    rw [sum_inner]; refine sum_congr rfl fun l hl=>?_
    --> l : ℕ;  hl : l ∈ y.support
    --> ⊢ inner ℝ (a l • io (y l)) (∑ l ∈ y.support, b l • io (y l)) = a l * (b l * inner ℝ (io (y l)) (io (y l)))
    rw [real_inner_smul_left,inner_sum,sum_eq_single_of_mem l hl fun m _ h=>by rw [inner_smul_right,o l m h,mul_zero],inner_smul_right]
  let z := ∑ l∈y.support,(if l<2 then 0 else 6/((l:ℝ)*(l+1)))•y l
  have P : 0≤ inner ℝ (io (g-z)) (io (La (g-z))) := by rw [ioi,LaB]; /-> ⊢ 0 ≤ ∑ k, II ((LL k) (g - z) * (LL k) (g - z)) -/ exact sum_nonneg fun _ _=>Ipos _
  simp only [map_sub,inner_sub_left,inner_sub_right] at P
  --> P : 0 ≤ inner ℝ (io g) (io (La g)) - inner ℝ (io z) (io (La g)) - (inner ℝ (io g) (io (La z)) - inner ℝ (io z) (io (La z)))
  rw [Las z g,real_inner_comm (io g) (io (La z))] at P
  --> P : 0 ≤ inner ℝ (io g) (io (La g)) - inner ℝ (io g) (io (La z)) - …
  refine le_trans (b:=2*inner ℝ (io g) (io (La z))-inner ℝ (io z) (io (La z))) ?_ (by linarith)
  --> ⊢ … ≤ 2 * inner ℝ (io g) (io (La z)) - inner ℝ (io z) (io (La z))
  have d1 := dg (fun _=>1) (fun _=>1)
  --> d1 : inner ℝ (∑ l ∈ y.support, 1 • io (y l)) (∑ l ∈ y.support, 1 • io (y l)) = ∑ l ∈ y.support, 1 * (1 * inner ℝ (io (y l)) (io (y l)))
  simp only [one_smul,one_mul] at d1
  --> d1 : inner ℝ (∑ x ∈ y.support, io (y x)) (∑ x ∈ y.support, io (y x)) = ∑ x ∈ y.support, inner ℝ (io (y x)) (io (y x))
  simp only [z,map_sum,map_smul,fun l=>(hy l).1,smul_smul,dg,d1]
  --> ⊢ 12 * inner ℝ (io g) (∑ x ∈ y.support, io (y x)) - 6 * ∑ x ∈ y.support, inner ℝ (io (y x)) (io (y x)) ≤ 2 * inner ℝ (io g) (∑ x ∈ y.support, ((if x < 2 then 0 else 6 / (↑x * (↑x + 1))) * (↑x * (↑x + 1))) • io (y x)) - ∑ l ∈ y.support, (if l < 2 then 0 else 6 / (↑l * (↑l + 1))) * ((if l < 2 then 0 else 6 / (↑l * (↑l + 1))) * (↑l * (↑l + 1)) * inner ℝ (io (y l)) (io (y l)))
  simp only [inner_sum,inner_smul_right,mul_sum,←sum_sub_distrib]
  --> ⊢ ∑ x ∈ y.support, (12 * inner ℝ (io g) (io (y x)) - 6 * inner ℝ (io (y x)) (io (y x))) ≤ ∑ x ∈ y.support, (2 * (… * (↑x * (↑x + 1)) * inner ℝ (io g) (io (y x))) - (if x < 2 then 0 else 6 / (↑x * (↑x + 1))) * ((if x < 2 then 0 else 6 / (↑x * (↑x + 1))) * (↑x * (↑x + 1)) * inner ℝ (io (y x)) (io (y x))))
  refine sum_le_sum fun l _=>?_
  --> l : ℕ;  x✝ : l ∈ y.support
  --> ⊢ 12 * inner ℝ (io g) (io (y l)) - 6 * inner ℝ (io (y l)) (io (y l)) ≤ 2 * ((if l < 2 then 0 else 6 / (↑l * (↑l + 1))) * (↑l * (↑l + 1)) * inner ℝ (io g) (io (y l))) - (if l < 2 then 0 else 6 / (↑l * (↑l + 1))) * ((if l < 2 then 0 else 6 / (↑l * (↑l + 1))) * (↑l * (↑l + 1)) * inner ℝ (io (y l)) (io (y l)))
  have n := real_inner_self_nonneg (x:=io (y l))
  --> n : 0 ≤ inner ℝ (io (y l)) (io (y l))
  split_ifs with h
  --> h : l < 2
  --> ⊢ … ≤ 2 * (0 * (↑l * (↑l + 1)) * inner ℝ (io g) (io (y l))) - 0 * (0 * (↑l * (↑l + 1)) * inner ℝ (io (y l)) (io (y l)))
  · rw [(hy l).2 h]; /-> ⊢ 12 * 0 - 6 * inner ℝ (io (y l)) (io (y l)) ≤ 2 * (0 * (↑l * (↑l + 1)) * 0) - … -/ linarith
  --> h : ¬l < 2
  --> ⊢ … ≤ 2 * (6 / (↑l * (↑l + 1)) * (↑l * (↑l + 1)) * inner ℝ (io g) (io (y l))) - 6 / (↑l * (↑l + 1)) * (6 / (↑l * (↑l + 1)) * (↑l * (↑l + 1)) * inner ℝ (io (y l)) (io (y l)))
  · have : (2:ℝ)≤ l := by exact_mod_cast not_lt.1 h
    have a : 6≤ (l:ℝ)*(l+1) := by nlinarith only [this]
    have b := div_le_one_of_le₀ a (by positivity)
    --> b : 6 / (↑l * (↑l + 1)) ≤ 1
    rw [div_mul_cancel₀ _ (by linarith)]; /-> ⊢ … ≤ 2 * (6 * inner ℝ (io g) (io (y l))) - 6 / (↑l * (↑l + 1)) * (6 * inner ℝ (io (y l)) (io (y l))) -/ nlinarith only [b,n]

def bb : Fin 4→SV := ![1,XX 0,XX 1,XX 2]
def ll (m:Fin 4) : ℕ := if m=0 then 0 else 1
def YY (m:Fin 4) : SV := ‖io (bb m)‖⁻¹•bb m
lemma bbne (m) : io (bb m)≠0 := by
  intro h
  --> h : io (bb m) = 0  ⊢ False
  have : sm.IsOpenPosMeasure := by unfold sm; /-> ⊢ volume.toSphere.IsOpenPosMeasure -/ infer_instance
  have : res (bb m)=0 := ContinuousMap.toLp_injective (p:=2) (𝕜:=ℝ) sm (by rw [map_zero]; /-> ⊢ (ContinuousMap.toLp 2 sm ℝ) (res (bb m)) = 0 -/ exact h)
  have q (k) : (bb m).1 (ee k)=0 := DFunLike.congr_fun this (⟨ee k,by simp [ee]⟩:Sp)
  have a := q 0; have b := q 1; have c := q 2
  --> a : ↑(bb m) (ee 0) = 0;  b : ↑(bb m) (ee 1) = 0;  c : ↑(bb m) (ee 2) = 0
  fin_cases m <;> simp [bb,XX,ee] at a b c
lemma Yo : Orthonormal ℝ fun m=>io (YY m) := by
  have a (i) : II (XX i)=0 := by simpa [LaX] using (LaB 1 (XX i))
  have b (k) := IL k (XX (k+2)*XX (k+2))
  --> b : ∀ (k : Fin 3), II ((LL k) (XX (k + 2) * XX (k + 2))) = 0
  have b0 := b 0; have b1 := b 1; have b2 := b 2
  --> b0 : II ((LL 0) (XX (0 + 2) * XX (0 + 2))) = 0;  b1 : II ((LL 1) (XX (1 + 2) * XX (1 + 2))) = 0
  --> b2 : II ((LL 2) (XX (2 + 2) * XX (2 + 2))) = 0
  simp [Lmul,LX] at b0 b1 b2
  --> b0 : II (XX 2 * XX 1) = 0;  b1 : II (XX 0 * XX 2) = 0;  b2 : II (XX 1 * XX 0) = 0
  refine ⟨fun m=>by simp [YY,norm_smul,bbne],fun m n h=>?_⟩
  --> m n : Fin 4;  h : m ≠ n
  --> ⊢ (fun i j => inner ℝ ((fun m => io (YY m)) i) ((fun m => io (YY m)) j) = 0) m n
  have : II (bb m*bb n)=0 := by
    fin_cases m <;> fin_cases n <;> simp [bb,a] at h ⊢ <;> first | assumption | (rw [mul_comm]; assumption)
  simp only [YY,map_smul,real_inner_smul_left,inner_smul_right,ioi,this,mul_zero]
lemma LaY (m) : La (YY m)=(2*ll m:ℝ)•YY m := by
  rw [YY,map_smul,smul_comm]; congr 1
  --> ⊢ La (bb m) = (2 * ↑(ll m)) • bb m
  have : La 1=0 := by simp [Laa]
  fin_cases m <;> simp [bb,ll,LaX,this]
lemma ang (g:SV) (t v:ℝ) (ht:0≤ t) (hv:0≤ 6*t+v) :
    ∑ m,(2*ll m*t+v)*II (YY m*g)^2≤ t*II (g*La g)+v*II (g*g) := by
  let a := fun m=>II (YY m*g)
  let h := g-∑ m,a m•YY m
  have o := orthonormal_iff_ite.1 Yo
  --> o : ∀ (i j : Fin 4), inner ℝ (io (YY i)) (io (YY j)) = if i = j then 1 else 0
  have e (m) : inner ℝ (io (YY m)) (io g)=a m := ioi _ _
  have e' (m) : inner ℝ (io g) (io (YY m))=a m := by rw [real_inner_comm,e]
  have z (m) : inner ℝ (io h) (io (bb m))=0 := by
    have : inner ℝ (io h) (io (YY m))=0 := by simp [h,inner_sub_left,sum_inner,real_inner_smul_left,o,e']
    simpa [YY,inner_smul_right,bbne] using this
  have G := gap h (z 0) (fun i=>by fin_cases i; /-> ⊢ inner ℝ (io h) (io (XX ((fun i => i) ⟨0, ⋯⟩))) = 0 -/ exacts [z 1,z 2,z 3])
  --> G : 6 * inner ℝ (io h) (io h) ≤ inner ℝ (io h) (io (La h))
  have P : 0≤ t*inner ℝ (io h) (io (La h))+v*inner ℝ (io h) (io h) := by
    nlinarith [real_inner_self_nonneg (x:=io h)]
  simp only [h,map_sub,map_sum,map_smul,inner_sub_left,inner_sub_right,sum_inner,inner_sum,Las (YY _) g,LaY,real_inner_smul_left,inner_smul_right,e,e',o] at P
  --> P : 0 ≤ t * (inner ℝ (io g) (io (La g)) - ∑ x, a x * (2 * ↑(ll x) * a x) - ∑ x, a x * (2 * ↑(ll x) * (a x - ∑ x_1, a x_1 * if x_1 = x then 1 else 0))) + v * (inner ℝ (io g) (io g) - ∑ x, a x * a x - ∑ x, a x * (a x - ∑ x_1, a x_1 * if x_1 = x then 1 else 0))
  simp only [ioi] at P
  --> P : 0 ≤ t * (II (g * La g) - ∑ x, a x * (2 * ↑(ll x) * a x) - …) + v * (II (g * g) - ∑ x, a x * a x - …)
  simp [Fin.sum_univ_four,a] at P ⊢
  --> P : 0 ≤ t * (II (g * La g) - (II (YY 0 * g) * (2 * ↑(ll 0) * II (YY 0 * g)) + II (YY 1 * g) * (2 * ↑(ll 1) * II (YY 1 * g)) + II (YY 2 * g) * (2 * ↑(ll 2) * II (YY 2 * g)) + II (YY 3 * g) * (2 * ↑(ll 3) * II (YY 3 * g)))) + v * (II (g * g) - (II (YY 0 * g) * II (YY 0 * g) + II (YY 1 * g) * II (YY 1 * g) + II (YY 2 * g) * II (YY 2 * g) + II (YY 3 * g) * II (YY 3 * g)))
  --> ⊢ (2 * ↑(ll 0) * t + v) * II (YY 0 * g) ^ 2 + (2 * ↑(ll 1) * t + v) * II (YY 1 * g) ^ 2 + (2 * ↑(ll 2) * t + v) * II (YY 2 * g) ^ 2 + (2 * ↑(ll 3) * t + v) * II (YY 3 * g) ^ 2 ≤ t * II (g * La g) + v * II (g * g)
  linarith
lemma bess (f:Sp→ℝ) (h:Continuous f) : ∑ m,(∫ w,(YY m).1 w.1*f w ∂sm)^2≤ ∫ w,f w^2 ∂sm := by
  have := Yo.sum_inner_products_le (s:=univ) (ContinuousMap.toLp 2 sm ℝ ⟨f,h⟩)
  --> this : ∑ i, ‖inner ℝ (io (YY i)) ((ContinuousMap.toLp 2 sm ℝ) { toFun := f, continuous_toFun := h })‖ ^ 2 ≤ ‖(ContinuousMap.toLp 2 sm ℝ) { toFun := f, continuous_toFun := h }‖ ^ 2
  have e (m) : inner ℝ (io (YY m)) (ContinuousMap.toLp 2 sm ℝ ⟨f,h⟩)=∫ w,f w*(YY m).1 w.1 ∂sm := ContinuousMap.inner_toLp sm (res _) _
  rw [←real_inner_self_eq_norm_sq,ContinuousMap.inner_toLp] at this
  --> this : … ≤ ∫ (x : ↑Sp), … x * (starRingEnd ℝ) ({ toFun := f, continuous_toFun := h } x) ∂sm
  simp only [e] at this
  --> this : ∑ x, ‖∫ (w : ↑Sp), f w * ↑(YY x) ↑w ∂sm‖ ^ 2 ≤ …
  simpa [sq,mul_comm] using this
def am (f:Space→ℝ) (m) (r:ℝ) := ∫ w,(YY m).1 w.1*f (r•w.1) ∂sm
def ad (f:Space→ℝ) (m) (r:ℝ) := ∫ w,(YY m).1 w.1*fderiv ℝ f (r•w.1) w.1 ∂sm
lemma lagr (D:Space→L[ℝ]ℝ) (w:Sp) : ∑ k,D (ee k)^2=D w^2+∑ k,D (Jv k w)^2 := by
  have : w.1=∑ k,w.1 k•ee k := by ext i; fin_cases i <;> simp [Fin.sum_univ_three,ee]
  rw [congrArg D this]; simp [Fin.sum_univ_three,Jv]
  linear_combination -(D (ee 0)^2+D (ee 1)^2+D (ee 2)^2)*sp1 w
lemma shell {f:Space→ℝ} (h:Smo f) (r t v:ℝ) (ht:0≤ t) (hv:0≤ 6*t+v*r^2) :
    ∑ m,(t*r^2*ad f m r^2+(2*ll m*t+v*r^2)*am f m r^2)≤ r^2*∫ w,t*gr f (r•w.1)+v*f (r•w.1)^2 ∂sm := by
  have c := h.continuous
  --> c : Continuous f
  have d := h.continuous_fderiv (by simp)
  --> d : Continuous (fderiv ℝ f)
  let g:SV := ⟨fun x=>f (r•x),show Smo _ from h.comp (contDiff_const_smul r)⟩
  have a := ang g t _ ht hv
  --> a : ∑ m, (2 * ↑(ll m) * t + v * r ^ 2) * II (YY m * g) ^ 2 ≤ t * II (g * La g) + v * r ^ 2 * II (g * g)
  have b := mul_le_mul_of_nonneg_left (bess (fun w=>fderiv ℝ f (r•w.1) w.1) (by fun_prop)) (show 0≤ t*r^2 by positivity)
  --> b : t * r ^ 2 * ∑ m, (∫ (w : ↑Sp), ↑(YY m) ↑w * (fderiv ℝ f (r • ↑w)) ↑w ∂sm) ^ 2 ≤ t * r ^ 2 * ∫ (w : ↑Sp), (fderiv ℝ f (r • ↑w)) ↑w ^ 2 ∂sm
  rw [sum_add_distrib,←mul_sum]
  --> ⊢ t * r ^ 2 * ∑ i, ad f i r ^ 2 + ∑ x, (2 * ↑(ll x) * t + v * r ^ 2) * am f x r ^ 2 ≤ …
  refine (add_le_add b a).trans_eq ?_
  --> ⊢ t * r ^ 2 * ∫ (w : ↑Sp), (fderiv ℝ f (r • ↑w)) ↑w ^ 2 ∂sm + (t * II (g * La g) + v * r ^ 2 * II (g * g)) = …
  have : t*II (g*La g)+v*r^2*II (g*g)=II (t•∑ k,LL k g*LL k g+(v*r^2)•(g*g)) := by simp [LaB]
  rw [this,show ∀ q,II q=∫ w,q.1 w.1 ∂sm from fun _=>rfl,←integral_const_mul,←integral_const_mul,←integral_add (si (by fun_prop)) (si (by fun_prop))]
  --> ⊢ ∫ (a : ↑Sp), t * r ^ 2 * (fderiv ℝ f (r • ↑a)) ↑a ^ 2 + ↑(t • ∑ k, (LL k) g * (LL k) g + (v * r ^ 2) • (g * g)) ↑a ∂sm = ∫ (a : ↑Sp), r ^ 2 * (t * gr f (r • ↑a) + v * f (r • ↑a) ^ 2) ∂sm
  congr 1; ext w
  --> w : ↑Sp
  --> ⊢ t * r ^ 2 * (fderiv ℝ f (r • ↑w)) ↑w ^ 2 + … ↑w = r ^ 2 * (t * gr f (r • ↑w) + v * f (r • ↑w) ^ 2)
  have e (x y) : fderiv ℝ g.1 x y=r*fderiv ℝ f (r•x) y := by simp [g,fderiv_comp_smul]
  rw [gr,lagr _ w]; simp [Fin.sum_univ_three,LLa,e]; simp only [g]; ring
section
variable {f d:ℝ→ℝ} (h:∀ r,HasDerivAt f (d r) r) (c:Continuous d)
include h c
lemma flux {a b:ℝ} (ab:a<b) (p q:ℝ) :
    2*((p+q*(b-a))*f b-p*f a-q*∫ r in a..b,f r)-(p^2*(b-a)+p*q*(b-a)^2+q^2*(b-a)^3/3)≤ ∫ r in a..b,d r^2 := by
  have fc : Continuous f := continuous_iff_continuousAt.2 fun r=>(h r).continuousAt
  have := intervalIntegral.integral_eq_sub_of_hasDerivAt (a:=a) (b:=b)
    (f:=fun b=>2*((p+q*(b-a))*f b-p*f a-q*∫ r in a..b,f r)-(p^2*(b-a)+p*q*(b-a)^2+q^2*(b-a)^3/3))
    (f':=fun r=>2*(p+q*(r-a))*d r-(p+q*(r-a))^2) (fun r _=>by
      --> r : ℝ;  x✝ : r ∈ Set.uIcc a b
      --> ⊢ HasDerivAt (fun b => …) (2 * (p + q * (r - a)) * d r - (p + q * (r - a)) ^ 2) r
      have x := (hasDerivAt_id' r).sub_const a
      --> x : HasDerivAt (fun x => x - a) 1 r
      exact (((((((x.const_mul q).const_add p).fun_mul (h r)).sub_const (p*f a)).fun_sub ((fc.integral_hasStrictDerivAt a r).hasDerivAt.const_mul q)).const_mul 2).fun_sub (((x.const_mul (p^2)).fun_add ((x.fun_pow 2).const_mul (p*q))).fun_add (((x.fun_pow 3).const_mul (q^2)).div_const 3))).congr_deriv (by norm_num; /-> ⊢ 2 * ((p + q * (r - a)) * d r) - (p ^ 2 + p * q * (2 * (r - a)) + q ^ 2 * (3 * (r - a) ^ 2) / 3) = 2 * (p + q * (r - a)) * d r - (p + q * (r - a)) ^ 2 -/ ring))
    (Continuous.intervalIntegrable (by fun_prop) _ _)
  --> this : ∫ (y : ℝ) in a..b, 2 * (p + q * (y - a)) * d y - (p + q * (y - a)) ^ 2 = 2 * ((p + q * (b - a)) * f b - p * f a - q * ∫ (r : ℝ) in a..b, f r) - (p ^ 2 * (b - a) + p * q * (b - a) ^ 2 + q ^ 2 * (b - a) ^ 3 / 3) - (2 * ((p + q * (a - a)) * f a - p * f a - q * ∫ (r : ℝ) in a..a, f r) - (p ^ 2 * (a - a) + p * q * (a - a) ^ 2 + q ^ 2 * (a - a) ^ 3 / 3))
  refine le_trans (by simp) (this.ge.trans ?_)
  --> ⊢ ∫ (y : ℝ) in a..b, 2 * (p + q * (y - a)) * d y - (p + q * (y - a)) ^ 2 ≤ ∫ (r : ℝ) in a..b, d r ^ 2
  exact intervalIntegral.integral_mono_on ab.le (Continuous.intervalIntegrable (by fun_prop) _ _) (Continuous.intervalIntegrable (by fun_prop) _ _) fun r _=>by nlinarith only [sq_nonneg (d r-(p+q*(r-a)))]
lemma cell {a b:ℝ} (ab:a<b) (A B m:ℝ) (hm:∫ r in a..b,f r=(b-a)*m) (hk:0≤ A-|B| *(b-a)^2) :
    2*(A-|B| *(b-a)^2)/(b-a)*((f a-m)^2+(f b-m)^2)+B*(b-a)*m^2≤ ∫ r in a..b,A*d r^2+B*f r^2 := by
  have fc : Continuous f := continuous_iff_continuousAt.2 fun r=>(h r).continuousAt
  have I {g:ℝ→ℝ} (q:Continuous g) := q.intervalIntegrable (μ:=volume) a b
  --> I : ∀ {g : ℝ → ℝ}, Continuous g → IntervalIntegrable g volume a b
  have H := sub_pos.2 ab
  --> H : 0 < b - a
  have V (z:ℝ) : ∫ r in a..b,(f r-z)^2=(∫ r in a..b,f r^2)-(b-a)*m^2+(b-a)*(m-z)^2 := by
    simp only [sub_sq]
    --> ⊢ ∫ (r : ℝ) in a..b, f r ^ 2 - 2 * f r * z + z ^ 2 = … + (b - a) * (m ^ 2 - 2 * m * z + z ^ 2)
    rw [intervalIntegral.integral_add (I (by fun_prop)) (I (by fun_prop)),intervalIntegral.integral_sub (I (by fun_prop)) (I (by fun_prop))]
    --> ⊢ ((∫ (x : ℝ) in a..b, f x ^ 2) - ∫ (x : ℝ) in a..b, 2 * f x * z) + ∫ (x : ℝ) in a..b, z ^ 2 = …
    simp [hm]; /-> ⊢ (∫ (x : ℝ) in a..b, f x ^ 2) - 2 * ((b - a) * m) * z + (b - a) * z ^ 2 = … -/ ring
  rw [intervalIntegral.integral_add (I (by fun_prop)) (I (by fun_prop))]
  --> ⊢ … ≤ (∫ (x : ℝ) in a..b, A * d x ^ 2) + ∫ (x : ℝ) in a..b, B * f x ^ 2
  simp only [intervalIntegral.integral_const_mul]
  --> ⊢ … ≤ (A * ∫ (x : ℝ) in a..b, d x ^ 2) + B * ∫ (x : ℝ) in a..b, f x ^ 2
  have v0 : 0≤ ∫ r in a..b,(f r-m)^2 := intervalIntegral.integral_nonneg ab.le fun _ _=>sq_nonneg _
  have v1 : ∫ r in a..b,(f r-f a)^2≤ ∫ _ in a..b,(b-a)*∫ r in a..b,d r^2 := by
    refine intervalIntegral.integral_mono_on_of_le_Ioo ab.le (I (by fun_prop)) (I continuous_const) fun r hr=>?_
    --> r : ℝ;  hr : r ∈ Set.Ioo a b  ⊢ (f r - f a) ^ 2 ≤ (b - a) * ∫ (r : ℝ) in a..b, d r ^ 2
    obtain ⟨p,hp⟩ : ∃ p,f r=f a+(b-a)*p := ⟨(f r-f a)/(b-a),by field_simp; /-> ⊢ f r = f a + (f r - f a) -/ ring⟩
    have := (flux h c hr.1 p 0).trans (intervalIntegral.integral_mono_interval le_rfl hr.1.le hr.2.le (.of_forall fun _=>sq_nonneg _) (I (by fun_prop)))
    --> this : 2 * ((p + 0 * (r - a)) * f r - p * f a - 0 * ∫ (r : ℝ) in a..r, f r) - (p ^ 2 * (r - a) + p * 0 * (r - a) ^ 2 + 0 ^ 2 * (r - a) ^ 3 / 3) ≤ ∫ (x : ℝ) in a..b, d x ^ 2
    rw [hp] at this ⊢
    --> this : 2 * ((p + 0 * (r - a)) * (f a + (b - a) * p) - p * f a - 0 * ∫ (r : ℝ) in a..r, f r) - … ≤ ∫ (x : ℝ) in a..b, d x ^ 2
    --> ⊢ (f a + (b - a) * p - f a) ^ 2 ≤ (b - a) * ∫ (r : ℝ) in a..b, d r ^ 2
    have : (b-a)*p^2≤ ∫ r in a..b,d r^2 := by nlinarith only [this,sq_nonneg p,hr.2]
    nlinarith only [mul_le_mul_of_nonneg_left this H.le]
  --> v1 : ∫ (r : ℝ) in a..b, (f r - f a) ^ 2 ≤ ∫ (x : ℝ) in a..b, (b - a) * ∫ (r : ℝ) in a..b, d r ^ 2
  have D : 2/(b-a)*((f a-m)^2+(f b-m)^2)≤ ∫ r in a..b,d r^2 := by
    refine le_trans ?_ (flux h c ab (2*(m-f a)/(b-a)) (2*(f a+f b-2*m)/(b-a)^2))
    --> ⊢ … ≤ 2 * ((2 * (m - f a) / (b - a) + 2 * (f a + f b - 2 * m) / (b - a) ^ 2 * (b - a)) * f b - 2 * (m - f a) / (b - a) * f a - 2 * (f a + f b - 2 * m) / (b - a) ^ 2 * ∫ (r : ℝ) in a..b, f r) - ((2 * (m - f a) / (b - a)) ^ 2 * (b - a) + 2 * (m - f a) / (b - a) * (2 * (f a + f b - 2 * m) / (b - a) ^ 2) * (b - a) ^ 2 + (2 * (f a + f b - 2 * m) / (b - a) ^ 2) ^ 2 * (b - a) ^ 3 / 3)
    rw [hm]; generalize b-a=t at H
    --> t : ℝ;  H : 0 < t
    --> ⊢ 2 / t * ((f a - m) ^ 2 + (f b - m) ^ 2) ≤ 2 * ((2 * (m - f a) / t + 2 * (f a + f b - 2 * m) / t ^ 2 * t) * f b - 2 * (m - f a) / t * f a - 2 * (f a + f b - 2 * m) / t ^ 2 * (t * m)) - ((2 * (m - f a) / t) ^ 2 * t + 2 * (m - f a) / t * (2 * (f a + f b - 2 * m) / t ^ 2) * t ^ 2 + (2 * (f a + f b - 2 * m) / t ^ 2) ^ 2 * t ^ 3 / 3)
    field_simp; /-> ⊢ ((f a - m) ^ 2 + (f b - m) ^ 2) * 3 ≤ 2 * ((f b * (m - f a + (f a + f b - 2 * m)) - f a * (m - f a) - m * (f a + f b - 2 * m)) * 3 - ((m - f a) * (m - f a + (f a + f b - 2 * m)) * 3 + (f a + f b - 2 * m) ^ 2)) -/ nlinarith only [sq_nonneg (f a+f b-2*m)]
  rw [V] at v0 v1
  --> v0 : 0 ≤ (∫ (r : ℝ) in a..b, f r ^ 2) - (b - a) * m ^ 2 + (b - a) * (m - m) ^ 2
  --> v1 : (∫ (r : ℝ) in a..b, f r ^ 2) - (b - a) * m ^ 2 + (b - a) * (m - f a) ^ 2 ≤ …
  rw [intervalIntegral.integral_const,smul_eq_mul] at v1
  --> v1 : … ≤ (b - a) * ((b - a) * ∫ (r : ℝ) in a..b, d r ^ 2)
  have pz : 0≤ |B| *(b-a)*(m-f a)^2 := by positivity
  linear_combination mul_le_mul_of_nonneg_left D hk+mul_le_mul_of_nonneg_left v1 (abs_nonneg B)+mul_le_mul_of_nonneg_right (neg_abs_le B) v0+pz
end
def ix (r:ℝ) : ℕ := min 51200 ⌊8000*√r⌋₊
lemma rr0 (j) : 0≤ rr j := sq_nonneg _
lemma rrm : StrictMono rr := fun a b h=>by unfold rr; gcongr
lemma rrp (j) : 0<rr (j+1) := (rr0 j).trans_lt (rrm (by omega))
lemma rrs (j) : rr j<rr (j+1) := rrm (by omega)
lemma ixn (r) : ix r≤ 51200 := min_le_left _ _
lemma ixle {r} (h:0≤ r) {j} (hj:j≤ 51200) : j≤ ix r ↔ rr j≤ r := by
  rw [ix,le_min_iff,Nat.le_floor_iff (by positivity),rr,←Real.le_sqrt (by positivity) h,div_le_iff₀' (by norm_num)]; /-> ⊢ j ≤ 51200 ∧ ↑j ≤ 8000 * √r ↔ ↑j ≤ 8000 * √r -/ simp [hj]
lemma ixl {r} (h:0≤ r) : rr (ix r)≤ r := (ixle h (ixn r)).1 le_rfl
lemma ixu {r} (h:0≤ r) (g:ix r<51200) : r<rr (ix r+1) := by
  rw [←not_le,←ixle h g]; /-> ⊢ ¬(ix r).succ ≤ ix r -/ omega
lemma ixe {r j} (hj:j<51200) (h:r∈Set.Ioo (rr j) (rr (j+1))) : ix r=j := by
  have p := (rr0 j).trans h.1.le
  --> p : 0 ≤ r
  have := (ixle p hj.le).2 h.1.le
  --> this : j ≤ ix r
  have := mt (ixle (j:=j+1) p hj).1 h.2.not_ge
  --> this : ¬j + 1 ≤ ix r
  omega
lemma cells {F:Space→ℝ} (h:Integrable F) (G:ℕ→ℝ→ℝ) (c:∀ j,Continuous (G j))
    (o:∀ x,ix ‖x‖=0∨ix ‖x‖=51200→0≤ F x)
    (b:∀ j<51199,∀ r∈Set.Ioo (rr (j+1)) (rr (j+1+1)),0<r→(∀ w:Sp,‖r•w.1‖=r)→ix r=j+1→G j r≤ r^2*∫ w,F (r•w.1) ∂sm) :
    ∑ j∈range 51199,∫ r in rr (j+1)..rr (j+1+1),G j r≤ ∫ x,F x := by
  obtain ⟨i,e⟩ := polar h
  --> i : IntegrableOn (fun r => r ^ 2 * ∫ (w : ↑Sp), F (r • ↑w) ∂sm) (Set.Ioi 0) volume
  --> e : ∫ (x : Space), F x = ∫ (r : ℝ) in Set.Ioi 0, r ^ 2 * ∫ (w : ↑Sp), F (r • ↑w) ∂sm
  have n {r:ℝ} (h:0<r) (w:Sp) : ‖r•w.1‖=r := by simp [norm_smul,h.le]
  have I (j) := (intervalIntegrable_iff_integrableOn_Ioc_of_le (rrs (j+1)).le).2 (i.mono_set fun r hr=>(rrp j).trans hr.1)
  --> I : ∀ (j : ℕ), IntervalIntegrable (fun r => r ^ 2 * ∫ (w : ↑Sp), F (r • ↑w) ∂sm) volume (rr (j + 1)) (rr (j + 1 + 1))
  refine (sum_le_sum fun j hj=>intervalIntegral.integral_mono_on_of_le_Ioo (rrs _).le ((c j).intervalIntegrable _ _) (I j) fun r hr=>b j (mem_range.1 hj) r hr ((rrp j).trans hr.1) (n ((rrp j).trans hr.1)) (ixe (by have := mem_range.1 hj; omega) hr)).trans ?_
  --> ⊢ ∑ i ∈ range 51199, ∫ (u : ℝ) in rr (i + 1)..rr (i + 1 + 1), u ^ 2 * ∫ (w : ↑Sp), F (u • ↑w) ∂sm ≤ ∫ (x : Space), F x
  rw [intervalIntegral.sum_integral_adjacent_intervals (a:=fun j=>rr (j+1)) (fun j _=>I j),e,intervalIntegral.integral_of_le (rrm (by omega)).le,←integral_Icc_eq_integral_Ioc,←sub_nonneg,←integral_diff measurableSet_Icc i (fun r hr=>(rrp 0).trans_le hr.1)]
  --> ⊢ 0 ≤ ∫ (x : ℝ) in Set.Ioi 0 \ Set.Icc (rr (0 + 1)) (rr (51199 + 1)), x ^ 2 * ∫ (w : ↑Sp), F (x • ↑w) ∂sm
  refine setIntegral_nonneg (measurableSet_Ioi.diff measurableSet_Icc) fun r hr=>mul_nonneg (sq_nonneg _) (integral_nonneg fun w=>o _ ?_)
  --> r : ℝ;  hr : r ∈ Set.Ioi 0 \ Set.Icc (rr (0 + 1)) (rr (51199 + 1));  w : ↑Sp
  --> ⊢ ix ‖r • ↑w‖ = 0 ∨ ix ‖r • ↑w‖ = 51200
  have p : 0<r := hr.1
  have q := hr.2
  --> q : r ∉ Set.Icc (rr (0 + 1)) (rr (51199 + 1))
  rw [Set.mem_Icc,←ixle p.le (by omega)] at q
  --> q : ¬(0 + 1 ≤ ix r ∧ r ≤ rr (51199 + 1))
  rw [n p]; have := ixn r
  --> this : ix r ≤ 51200  ⊢ ix r = 0 ∨ ix r = 51200
  by_contra z
  --> z : ¬(ix r = 0 ∨ ix r = 51200)  ⊢ False
  exact q ⟨by omega,le_of_not_ge (mt (ixle p.le (by omega)).2 (by omega))⟩
section
variable {E:Type} [MeasurableSpace E]
@[fun_prop] def BM (f:E→ℝ) : Prop := Measurable f ∧ ∃ C,∀ x,|f x|≤ C
variable {f g:E→ℝ}
@[fun_prop] lemma BM.const (c:ℝ) : BM fun _:E=>c := ⟨measurable_const,_,fun _=>le_rfl⟩
@[fun_prop] lemma BM.add (a:BM f) (b:BM g) : BM fun x=>f x+g x :=
  let ⟨a,_,c⟩:=a; let ⟨b,_,d⟩:=b; ⟨a.add b,_,fun x=>(abs_add_le _ _).trans (add_le_add (c x) (d x))⟩
@[fun_prop] lemma BM.mul (a:BM f) (b:BM g) : BM fun x=>f x*g x :=
  let ⟨a,_,c⟩:=a; let ⟨b,_,d⟩:=b; ⟨a.mul b,_,fun x=>(abs_mul _ _).trans_le (mul_le_mul (c x) (d x) (abs_nonneg _) ((abs_nonneg _).trans (c x)))⟩
lemma BM.sub (a:BM f) (b:BM g) : BM fun x=>f x-g x := by simpa [sub_eq_add_neg] using a.add ((BM.const (-1)).mul b)
lemma BM.comp {F:Type} [MeasurableSpace F] (a:BM f) {t:F→E} (h:Measurable t) : BM fun x=>f (t x) :=
  let ⟨a,_,c⟩:=a; ⟨a.comp h,_,fun x=>c (t x)⟩
lemma BM.sum {ι:Type} (s:Finset ι) {f:ι→E→ℝ} (h:∀ i∈s,BM (f i)) : BM fun x=>∑ i∈s,f i x := by
  rw [←Finset.sum_fn]; exact sum_induction f BM (fun _ _=>BM.add) (.const 0) h
lemma BM.int {μ:Measure E} (a:BM f) (h:Integrable g μ) : Integrable (fun x=>f x*g x) μ :=
  let ⟨a,_,c⟩:=a; h.bdd_mul a.aestronglyMeasurable (.of_forall c)
lemma BM.step (s:ℕ→ℝ) (h:Measurable f) : BM fun x=>s (ix (f x)) :=
  ⟨(measurable_from_nat (f:=fun n=>s (min 51200 n))).comp (h.sqrt.const_mul 8000).nat_floor,by
    --> ⊢ ∃ C, ∀ (x : E), |(fun x => s (ix (f x))) x| ≤ C
    obtain ⟨C,c⟩ := ((Set.finite_Iic 51200).image fun j=>|s j|).bddAbove
    --> C : ℝ;  c : C ∈ upperBounds ((fun j => |s j|) '' Set.Iic 51200)
    exact ⟨C,fun x=>c ⟨_,ixn _,rfl⟩⟩⟩
end
lemma sqi {E} [TopologicalSpace E] [MeasurableSpace E] [OpensMeasurableSpace E] {μ:Measure E} [IsFiniteMeasureOnCompacts μ] {f:E→ℝ} (c:Continuous f) (s:HasCompactSupport f) : Integrable (fun x=>f x^2) μ := by
  simp only [sq]; exact (c.mul c).integrable_of_hasCompactSupport s.mul_left
lemma gri {f:Space→ℝ} (h:Smo f) (s:HasCompactSupport f) : Integrable (gr f) :=
  integrable_finset_sum _ fun k _=>sqi ((h.continuous_fderiv (by simp)).clm_apply continuous_const) (s.fderiv_apply ℝ _)
def us (A l k j:ℕ) : ℝ := if j=0∨j=51200 then 0 else UU A l k j
def uf (A) (m:Fin 4) (k) (x:Space) := us A (ll m) k (ix ‖x‖)/‖x‖^2*(YY m).1 (‖x‖⁻¹•x)
lemma ufb (A m k) : BM (uf A m k) ∧ Integrable (uf A m k) := by
  let K : Set Space := Metric.closedBall 0 (rr 51200) \ Metric.ball 0 (rr 1)
  have hK : IsCompact K := (isCompact_closedBall _ _).diff Metric.isOpen_ball
  let g := fun x:Space=>(YY m).1 (‖x‖⁻¹•x)/‖x‖^2
  have c : ContinuousOn g K := fun x hx=>by
    --> x : Space;  hx : x ∈ K  ⊢ ContinuousWithinAt g K x
    have : ‖x‖≠0 := ((rrp 0).trans_le (by simpa using hx.2)).ne'
    exact (((svc _).continuousAt.comp ((continuousAt_id.norm.inv₀ this).smul continuousAt_id)).div (continuousAt_id.norm.pow 2) (pow_ne_zero _ this)).continuousWithinAt
  have e : uf A m k=fun x=>us A (ll m) k (ix ‖x‖)*K.indicator g x := by
    ext x
    --> x : Space  ⊢ uf A m k x = us A (ll m) k (ix ‖x‖) * K.indicator g x
    by_cases h:ix ‖x‖=0∨ix ‖x‖=51200
    --> h : ix ‖x‖ = 0 ∨ ix ‖x‖ = 51200
    · simp [uf,us,h]
    --> h : ¬(ix ‖x‖ = 0 ∨ ix ‖x‖ = 51200)
    have := ixn ‖x‖
    --> this : ix ‖x‖ ≤ 51200
    rw [Set.indicator_of_mem]; simp only [uf,g]; /-> ⊢ us A (ll m) k (ix ‖x‖) / ‖x‖ ^ 2 * ↑(YY m) (‖x‖⁻¹ • x) = us A (ll m) k (ix ‖x‖) * (↑(YY m) (‖x‖⁻¹ • x) / ‖x‖ ^ 2) -/ ring
    --> ⊢ x ∈ K
    simp [K]
    --> ⊢ ‖x‖ ≤ rr 51200 ∧ rr 1 ≤ ‖x‖
    exact ⟨le_of_not_ge (mt (ixle (norm_nonneg _) le_rfl).2 (by omega)),(ixle (norm_nonneg _) (by omega)).1 (by omega)⟩
  have b := BM.step (us A (ll m) k) (measurable_norm (α:=Space))
  --> b : BM fun x => us A (ll m) k (ix ‖x‖)
  obtain ⟨C,h⟩ := hK.exists_bound_of_continuousOn c
  --> C : ℝ;  h : ∀ x ∈ K, ‖g x‖ ≤ C
  rw [e]
  --> ⊢ (BM fun x => us A (ll m) k (ix ‖x‖) * K.indicator g x) ∧ Integrable (fun x => us A (ll m) k (ix ‖x‖) * K.indicator g x) volume
  refine ⟨b.mul ⟨Measurable.indicator (by fun_prop) hK.measurableSet,|C|,fun x=>?_⟩,b.int ((c.integrableOn_compact hK).integrable_indicator hK.measurableSet)⟩
  --> x : Space  ⊢ |K.indicator g x| ≤ |C|
  by_cases q:x∈K
  --> q : x ∈ K
  · simpa [q] using (h x q).trans (le_abs_self _)
  --> q : x ∉ K
  · simp [q]
lemma ufe (A m k) {j r} (hj:j<51199) (p:0<r) (n:∀ w:Sp,‖r•w.1‖=r) (e:ix r=j+1) (w:Sp) : uf A m k (r•w.1)=UU A (ll m) k (j+1)/r^2*(YY m).1 w := by
  rw [uf,n,e,us,if_neg (by omega),inv_smul_smul₀ p.ne']
lemma ufc (A m k) : ∫ x,uf A m k x^2≤ cost A (ll m) k := by
  have := cells (F:=fun x=> -(uf A m k x^2)) (by simp only [sq]; exact ((ufb A m k).1.int (ufb A m k).2).neg) (fun j _=> -(ud A (ll m) k ((j+1)/16)^2*rr (j+1)^2)) (fun _=>continuous_const) (fun x h=>by simp [uf,us,h]) (fun j hj r hr p n e=>by
    --> j : ℕ;  hj : j < 51199;  r : ℝ;  hr : r ∈ Set.Ioo (rr (j + 1)) (rr (j + 1 + 1));  p : 0 < r
    --> n : ∀ (w : ↑Sp), ‖r • ↑w‖ = r;  e : ix r = j + 1
    --> ⊢ -(ud A (ll m) k ((j + 1) / 16) ^ 2 * rr (j + 1) ^ 2) ≤ r ^ 2 * ∫ (w : ↑Sp), -uf A m k (r • ↑w) ^ 2 ∂sm
    have y : ∫ w,(YY m).1 w.1^2 ∂sm=1 := by
      have := orthonormal_iff_ite.1 Yo m m
      --> this : inner ℝ (io (YY m)) (io (YY m)) = if m = m then 1 else 0
      rw [if_pos rfl,ioi] at this; simp only [sq]; /-> this : II (YY m * YY m) = 1  ⊢ ∫ (w : ↑Sp), ↑(YY m) ↑w * ↑(YY m) ↑w ∂sm = 1 -/ exact this
    simp only [ufe A m k hj p n e,mul_pow,integral_neg,integral_const_mul,y,UU]
    --> ⊢ … ≤ r ^ 2 * -((ud A (ll m) k ((j + 1) / 16) * rr (j + 1) ^ 2 / r ^ 2) ^ 2 * 1)
    rw [mul_neg,neg_le_neg_iff]
    --> ⊢ r ^ 2 * … ≤ ud A (ll m) k ((j + 1) / 16) ^ 2 * rr (j + 1) ^ 2
    have q := rrp j
    --> q : 0 < rr (j + 1)
    have := hr.1.le
    --> this : rr (j + 1) ≤ r
    field_simp; /-> ⊢ ud A (ll m) k ((j + 1) / 16) ^ 2 * rr (j + 1) ^ 2 ≤ r ^ 2 * ud A (ll m) k ((j + 1) / 16) ^ 2 -/ nlinarith only [mul_le_mul_of_nonneg_left (pow_le_pow_left₀ q.le this 2) (sq_nonneg (ud A (ll m) k ((j+1)/16)))])
  --> this : ∑ j ∈ range 51199, ∫ (r : ℝ) in rr (j + 1)..rr (j + 1 + 1), -(ud A (ll m) k ((j + 1) / 16) ^ 2 * rr (j + 1) ^ 2) ≤ ∫ (x : Space), -uf A m k x ^ 2
  simp only [intervalIntegral.integral_const,smul_eq_mul,mul_neg,sum_neg_distrib,integral_neg,neg_le_neg_iff] at this
  --> this : ∫ (a : Space), uf A m k a ^ 2 ≤ ∑ x ∈ range 51199, (rr (x + 1 + 1) - rr (x + 1)) * (ud A (ll m) k ((x + 1) / 16) ^ 2 * rr (x + 1) ^ 2)
  exact this.trans_eq (sum_congr rfl fun j _=>mul_comm _ _)
lemma radial (H:Facts) {A l} (hA:A<13) (hl:l<2) {f d:ℝ→ℝ} (h:∀ r,HasDerivAt f (d r) r) (c:Continuous d) :
    -∑ k:Fin 2,(∑ j∈range 51199,∫ r in rr (j+1)..rr (j+1+1),UU A l k (j+1)*f r)^2≤ 
    ∑ j∈range 51199,∫ r in rr (j+1)..rr (j+1+1),th A (j+1)*rr (j+1)^2*d r^2+be A l (j+1)*f r^2 := by
  obtain ⟨z,e,s⟩ := H.2.2.2.2.2.2.1 A hA l hl
  --> z : St A l 0 0 = 0
  --> e : psd 3 fun a b => bf A l 51199 (de a 0) (de a 1) (de a 2) (de b 0) (de b 1) (de b 2) + de a 1 * de b 1 + de a 2 * de b 2
  --> s : ∀ j < 51199, 0 ≤ ks A l (j + 1) ∧ psd 5 fun a b => mat A l j a b
  generalize 51199=N at *
  --> N : ℕ
  --> e : psd 3 fun a b => bf A l N (de a 0) (de a 1) (de a 2) (de b 0) (de b 1) (de b 2) + de a 1 * de b 1 + de a 2 * de b 2
  --> s : ∀ j < N, 0 ≤ ks A l (j + 1) ∧ psd 5 fun a b => mat A l j a b
  --> ⊢ -∑ k, (∑ j ∈ range N, …) ^ 2 ≤ ∑ j ∈ range N, …
  let I := fun k n=>∑ j∈range n,∫ r in rr (j+1)..rr (j+1+1),UU A l k (j+1)*f r
  have K : ∀ n≤ N,bf A l n (f (rr (n+1))) (I 0 n) (I 1 n) (f (rr (n+1))) (I 0 n) (I 1 n)≤ ∑ j∈range n,∫ r in rr (j+1)..rr (j+1+1),th A (j+1)*rr (j+1)^2*d r^2+be A l (j+1)*f r^2 := by
    intro n; induction n with
    --> ⊢ 0 ≤ N → bf A l 0 (f (rr (0 + 1))) (I 0 0) (I 1 0) (f (rr (0 + 1))) (I 0 0) (I 1 0) ≤ ∑ j ∈ range 0, …
    | zero => simp [I,bf,z]
    | succ n ih =>
      --> n : ℕ
      --> ih : n ≤ N → bf A l n (f (rr (n + 1))) (I 0 n) (I 1 n) (f (rr (n + 1))) (I 0 n) (I 1 n) ≤ ∑ j ∈ range n, ∫ (r : ℝ) in rr (j + 1)..rr (j + 1 + 1), th A (j + 1) * rr (j + 1) ^ 2 * d r ^ 2 + be A l (j + 1) * f r ^ 2
      --> ⊢ n + 1 ≤ N → bf A l (n + 1) (f (rr (n + 1 + 1))) (I 0 (n + 1)) (I 1 (n + 1)) (f (rr (n + 1 + 1))) (I 0 (n + 1)) (I 1 (n + 1)) ≤ ∑ j ∈ range (n + 1), …
      intro hn
      --> hn : n + 1 ≤ N
      have ih := ih (by omega)
      --> ih : bf A l n (f (rr (n + 1))) (I 0 n) (I 1 n) (f (rr (n + 1))) (I 0 n) (I 1 n) ≤ ∑ j ∈ range n, ∫ (r : ℝ) in rr (j + 1)..rr (j + 1 + 1), th A (j + 1) * rr (j + 1) ^ 2 * d r ^ 2 + be A l (j + 1) * f r ^ 2
      obtain ⟨k,p⟩ := s n hn
      --> k : 0 ≤ ks A l (n + 1);  p : psd 5 fun a b => mat A l n a b
      obtain ⟨m,hm⟩ : ∃ m,∫ r in rr (n+1)..rr (n+1+1),f r=hh (n+1)*m := ⟨_,(mul_div_cancel₀ _ (sub_pos.2 (rrs _)).ne').symm⟩
      have C := cell h c (rrs (n+1)) _ _ m hm k
      --> C : 2 * (th A (n + 1) * rr (n + 1) ^ 2 - |be A l (n + 1)| * (rr (n + 1 + 1) - rr (n + 1)) ^ 2) / (rr (n + 1 + 1) - rr (n + 1)) * ((f (rr (n + 1)) - m) ^ 2 + (f (rr (n + 1 + 1)) - m) ^ 2) + be A l (n + 1) * (rr (n + 1 + 1) - rr (n + 1)) * m ^ 2 ≤ ∫ (r : ℝ) in rr (n + 1)..rr (n + 1 + 1), th A (n + 1) * rr (n + 1) ^ 2 * d r ^ 2 + be A l (n + 1) * f r ^ 2
      change kt A l (n+1)*_+_*hh (n+1)*_≤ _ at C
      --> C : kt A l (n + 1) * … + be A l (n + 1) * hh (n + 1) * m ^ 2 ≤ …
      have i (k) : I k (n+1)=I k n+UU A l k (n+1)*(hh (n+1)*m) := by simp [I,sum_range_succ,hm]
      have P := p (fun i=>[f (rr (n+1)),m,f (rr (n+1+1)),I 0 n,I 1 n].getD i 0)
      --> P : 0 ≤ ∑ i ∈ range 5, ∑ j ∈ range 5, [f (rr (n + 1)), m, f (rr (n + 1 + 1)), I 0 n, I 1 n].getD i 0 * (fun a b => mat A l n a b) i j * [f (rr (n + 1)), m, f (rr (n + 1 + 1)), I 0 n, I 1 n].getD j 0
      simp [sum_range_succ,Fin.sum_univ_succ,mat,de,bf] at P
      rw [sum_range_succ,i,i]; simp only [bf] at ih ⊢
      --> ih : St A l n 0 * f (rr (n + 1)) * f (rr (n + 1)) + St A l n 1 * (f (rr (n + 1)) * I 0 n + I 0 n * f (rr (n + 1))) + St A l n 2 * (f (rr (n + 1)) * I 1 n + I 1 n * f (rr (n + 1))) + St A l n 3 * I 0 n * I 0 n + St A l n 4 * (I 0 n * I 1 n + I 1 n * I 0 n) + St A l n 5 * I 1 n * I 1 n ≤ …
      --> ⊢ (long)
      linear_combination ih+C+P
  refine le_trans ?_ (K N le_rfl)
  --> ⊢ … ≤ bf A l N (f (rr (N + 1))) (I 0 N) (I 1 N) (f (rr (N + 1))) (I 0 N) (I 1 N)
  have P := e (fun i=>[f (rr (N+1)),I 0 N,I 1 N].getD i 0)
  --> P : 0 ≤ ∑ i ∈ range 3, ∑ j ∈ range 3, [f (rr (N + 1)), I 0 N, I 1 N].getD i 0 * (fun a b => bf A l N (de a 0) (de a 1) (de a 2) (de b 0) (de b 1) (de b 2) + de a 1 * de b 1 + de a 2 * de b 2) i j * [f (rr (N + 1)), I 0 N, I 1 N].getD j 0
  simp [sum_range_succ,Fin.sum_univ_succ,de,bf] at P
  --> P : 0 ≤ f (rr (N + 1)) * St A l N 0 * f (rr (N + 1)) + f (rr (N + 1)) * St A l N 1 * I 0 N + f (rr (N + 1)) * St A l N 2 * I 1 N + (I 0 N * St A l N 1 * f (rr (N + 1)) + I 0 N * (St A l N 3 + 1) * I 0 N + I 0 N * St A l N 4 * I 1 N) + (I 1 N * St A l N 2 * f (rr (N + 1)) + I 1 N * St A l N 4 * I 0 N + I 1 N * (St A l N 5 + 1) * I 1 N)
  rw [Fin.sum_univ_two]; change -(I 0 N^2+I 1 N^2)≤ _
  --> ⊢ -(I 0 N ^ 2 + I 1 N ^ 2) ≤ bf A l N (f (rr (N + 1))) (I 0 N) (I 1 N) (f (rr (N + 1))) (I 0 N) (I 1 N)
  unfold bf; /-> ⊢ -(I 0 N ^ 2 + I 1 N ^ 2) ≤ St A l N 0 * f (rr (N + 1)) * f (rr (N + 1)) + St A l N 1 * (f (rr (N + 1)) * I 0 N + I 0 N * f (rr (N + 1))) + St A l N 2 * (f (rr (N + 1)) * I 1 N + I 1 N * f (rr (N + 1))) + St A l N 3 * I 0 N * I 0 N + St A l N 4 * (I 0 N * I 1 N + I 1 N * I 0 N) + St A l N 5 * I 1 N * I 1 N -/ linear_combination P
lemma th0 (A j) : 0≤ th A j := by unfold th; /-> ⊢ 0 ≤ ↑(ti A (j / 32)) / 2000000 -/ positivity
lemma atom (H:Facts) {A} (hA:A<13) {f:Space→ℝ} (h:Smo f) (s:HasCompactSupport f) :
    -∑ m,∑ k:Fin 2,(∫ x,uf A m k x*f x)^2≤ ∫ x,th A (ix ‖x‖)*gr f x+VV A (ix ‖x‖)*f x^2 := by
  have c := h.continuous
  --> c : Continuous f
  have d := h.continuous_fderiv (by simp)
  --> d : Continuous (fderiv ℝ f)
  have c1 (m) : Continuous (am f m) := scont (by fun_prop)
  have c2 (m) : Continuous (ad f m) := scont (by fun_prop)
  have D (m) : ∀ r,HasDerivAt (am f m) (ad f m r) r := sder _ (fun r w=>(YY m).1 w.1*fderiv ℝ f (r•w.1) w.1) (by fun_prop) (by fun_prop) fun r w=>
    (((h.differentiable (by simp) _).hasFDerivAt.comp_hasDerivAt r ((hasDerivAt_id' r).smul_const w.1)).const_mul ((YY m).1 w.1)).congr_deriv (by simp)
  have U (m k) : ∫ x,uf A m k x*f x=∑ j∈range 51199,∫ r in rr (j+1)..rr (j+1+1),UU A (ll m) k (j+1)*am f m r := by
    have (z:ℝ) := cells (((ufb A m k).1.int (c.integrable_of_hasCompactSupport s)).const_mul z) (fun j r=>z*(UU A (ll m) k (j+1)*am f m r)) (by fun_prop) (fun x h=>by simp [uf,us,h]) (fun j hj r hr p n e=>by
      --> z : ℝ;  j : ℕ;  hj : j < 51199;  r : ℝ;  hr : r ∈ Set.Ioo (rr (j + 1)) (rr (j + 1 + 1));  p : 0 < r
      --> n : ∀ (w : ↑Sp), ‖r • ↑w‖ = r;  e : ix r = j + 1
      --> ⊢ z * (UU A (ll m) k (j + 1) * am f m r) ≤ r ^ 2 * ∫ (w : ↑Sp), z * (uf A m k (r • ↑w) * f (r • ↑w)) ∂sm
      simp only [ufe A m k hj p n e,mul_assoc,integral_const_mul,am]; apply le_of_eq; /-> ⊢ z * (UU A (ll m) k (j + 1) * ∫ (w : ↑Sp), ↑(YY m) ↑w * f (r • ↑w) ∂sm) = r ^ 2 * (z * (UU A (ll m) k (j + 1) / r ^ 2 * ∫ (a : ↑Sp), ↑(YY m) ↑a * f (r • ↑a) ∂sm)) -/ field_simp)
    --> this : ∀ (z : ℝ), ∑ j ∈ range 51199, ∫ (r : ℝ) in rr (j + 1)..rr (j + 1 + 1), z * (UU A (ll m) k (j + 1) * am f m r) ≤ ∫ (x : Space), z * (uf A m k x * f x)
    have a := this 1; have b := this (-1)
    --> a : ∑ j ∈ range 51199, ∫ (r : ℝ) in rr (j + 1)..rr (j + 1 + 1), 1 * (UU A (ll m) k (j + 1) * am f m r) ≤ ∫ (x : Space), 1 * (uf A m k x * f x)
    --> b : ∑ j ∈ range 51199, ∫ (r : ℝ) in rr (j + 1)..rr (j + 1 + 1), -1 * (UU A (ll m) k (j + 1) * am f m r) ≤ ∫ (x : Space), -1 * (uf A m k x * f x)
    simp only [neg_mul,one_mul,intervalIntegral.integral_neg,integral_neg,sum_neg_distrib,neg_le_neg_iff] at a b
    --> a : ∑ x ∈ range 51199, ∫ (r : ℝ) in rr (x + 1)..rr (x + 1 + 1), UU A (ll m) k (x + 1) * am f m r ≤ ∫ (x : Space), uf A m k x * f x
    --> b : ∫ (a : Space), uf A m k a * f a ≤ ∑ x ∈ range 51199, ∫ (x_1 : ℝ) in rr (x + 1)..rr (x + 1 + 1), UU A (ll m) k (x + 1) * am f m x_1
    exact le_antisymm b a
  obtain ⟨v0,v1,v2⟩ := H.2.2.2.2.2.1 A hA
  --> v0 : 0 ≤ VV A 0;  v1 : 0 ≤ VV A 51200;  v2 : ∀ j < 51200, 0 ≤ be A 3 j
  refine le_trans ?_ (cells (((BM.step (th A) measurable_norm).int (gri h s)).fun_add ((BM.step (VV A) measurable_norm).int (sqi c s))) (fun j r=>∑ m,(th A (j+1)*rr (j+1)^2*ad f m r^2+be A (ll m) (j+1)*am f m r^2)) (by fun_prop) ?_ ?_)
  --> ⊢ … ≤ ∑ j ∈ range 51199, ∫ (r : ℝ) in rr (j + 1)..rr (j + 1 + 1), ∑ m, (th A (j + 1) * rr (j + 1) ^ 2 * ad f m r ^ 2 + be A (ll m) (j + 1) * am f m r ^ 2)
  · rw [sum_congr rfl fun j (_:j∈range 51199)=>intervalIntegral.integral_finset_sum (fun m _=>Continuous.intervalIntegrable (by fun_prop) _ _),sum_comm (s:=range 51199),←sum_neg_distrib]
    --> ⊢ ∑ x, -∑ k, (∫ (x_1 : Space), uf A x (↑k) x_1 * f x_1) ^ 2 ≤ ∑ y, ∑ x ∈ range 51199, ∫ (x_1 : ℝ) in rr (x + 1)..rr (x + 1 + 1), th A (x + 1) * rr (x + 1) ^ 2 * ad f y x_1 ^ 2 + be A (ll y) (x + 1) * am f y x_1 ^ 2
    simp only [U]
    --> ⊢ ∑ x, -∑ x_1, (∑ j ∈ range 51199, ∫ (r : ℝ) in rr (j + 1)..rr (j + 1 + 1), UU A (ll x) (↑x_1) (j + 1) * am f x r) ^ 2 ≤ …
    exact sum_le_sum fun m _=>radial H hA (by unfold ll; split_ifs <;> omega) (D m) (c2 m)
  --> ⊢ ∀ (x : Space), ix ‖x‖ = 0 ∨ ix ‖x‖ = 51200 → 0 ≤ th A (ix ‖x‖) * gr f x + VV A (ix ‖x‖) * f x ^ 2
  · intro x hx
    --> x : Space;  hx : ix ‖x‖ = 0 ∨ ix ‖x‖ = 51200
    exact add_nonneg (mul_nonneg (th0 _ _) (by unfold gr; positivity)) (mul_nonneg (by rcases hx with h|h <;> rwa [h]) (sq_nonneg _))
  --> ⊢ ∀ j < 51199, ∀ r ∈ Set.Ioo (rr (j + 1)) (rr (j + 1 + 1)), 0 < r → (∀ (w : ↑Sp), ‖r • ↑w‖ = r) → ix r = j + 1 → ∑ m, (th A (j + 1) * rr (j + 1) ^ 2 * ad f m r ^ 2 + be A (ll m) (j + 1) * am f m r ^ 2) ≤ r ^ 2 * ∫ (w : ↑Sp), th A (ix ‖r • ↑w‖) * gr f (r • ↑w) + VV A (ix ‖r • ↑w‖) * f (r • ↑w) ^ 2 ∂sm
  · intro j hj r hr p n e
    --> j : ℕ;  hj : j < 51199;  r : ℝ;  hr : r ∈ Set.Ioo (rr (j + 1)) (rr (j + 1 + 1));  p : 0 < r
    --> n : ∀ (w : ↑Sp), ‖r • ↑w‖ = r;  e : ix r = j + 1
    simp only [n,e]
    --> ⊢ … ≤ r ^ 2 * ∫ (w : ↑Sp), th A (j + 1) * gr f (r • ↑w) + VV A (j + 1) * f (r • ↑w) ^ 2 ∂sm
    have a := pow_le_pow_left₀ (rr0 _) hr.1.le 2
    --> a : rr (j + 1) ^ 2 ≤ r ^ 2
    have b := pow_le_pow_left₀ p.le hr.2.le 2
    --> b : r ^ 2 ≤ rr (j + 1 + 1) ^ 2
    have t := th0 A (j+1)
    --> t : 0 ≤ th A (j + 1)
    have B (l) : be A l (j+1)≤ 2*l*th A (j+1)+VV A (j+1)*r^2 := by
      rw [be]; refine add_le_add (by split_ifs; exacts [by positivity,le_rfl]) ?_
      --> ⊢ min (VV A (j + 1) * rr (j + 1) ^ 2) (VV A (j + 1) * rr (j + 1 + 1) ^ 2) ≤ VV A (j + 1) * r ^ 2
      rcases le_total 0 (VV A (j+1)) with q|q
      --> q : 0 ≤ VV A (j + 1)
      exacts [min_le_of_left_le (mul_le_mul_of_nonneg_left a q),min_le_of_right_le (mul_le_mul_of_nonpos_left b q)]
    refine le_trans (sum_le_sum fun m _=>?_) (shell h r _ _ t (by have := (v2 (j+1) (by omega)).trans (B 3); push_cast at this; /-> this : 0 ≤ 2 * 3 * th A (j + 1) + VV A (j + 1) * r ^ 2  ⊢ 0 ≤ 6 * th A (j + 1) + VV A (j + 1) * r ^ 2 -/ linarith only [this]))
    --> m : Fin 4;  x✝ : m ∈ univ
    --> ⊢ … + be A (ll m) (j + 1) * am f m r ^ 2 ≤ th A (j + 1) * r ^ 2 * ad f m r ^ 2 + (2 * ↑(ll m) * th A (j + 1) + VV A (j + 1) * r ^ 2) * am f m r ^ 2
    gcongr _*?_*_+?_*_
    --> ⊢ be A (ll m) (j + 1) ≤ 2 * ↑(ll m) * th A (j + 1) + VV A (j + 1) * r ^ 2
    exact B _

abbrev Cf := Fin 44→Space
abbrev Cz := Fin 43→Space
def ins {n} (i:Fin (n+1)) (y:Space) (z:Fin n→Space) : Fin (n+1)→Space := i.insertNth y z
@[simp] lemma ins1 {n} (i:Fin (n+1)) (y z) : ins i y z i=y := by simp [ins]
@[simp] lemma ins2 {n} (i:Fin (n+1)) (y z j) : ins i y z (i.succAbove j)=z j := by simp [ins]
lemma ins3 {n} (i:Fin (n+1)) (y w z) : Function.update (ins i y z) i w=ins i w z := by simp [ins]
lemma insm {n} (i:Fin (n+1)) : MeasurePreserving (fun p:Space×(Fin n→Space)=>ins i p.1 p.2) (volume.prod volume) volume :=
  (volume_preserving_piFinSuccAbove (fun _=>Space) i).symm
lemma inse {n} (i:Fin (n+1)) : MeasurableEmbedding (fun p:Space×(Fin n→Space)=>ins i p.1 p.2) :=
  (MeasurableEquiv.piFinSuccAbove (fun _=>Space) i).symm.measurableEmbedding
lemma fub {n} (i:Fin (n+1)) {F:(Fin (n+1)→Space)→ℝ} (h:Integrable F) :
    Integrable (fun z=>∫ y,F (ins i y z)) ∧ ∫ x,F x=∫ z,∫ y,F (ins i y z) := by
  have := ((insm i).integrable_comp_emb (inse i)).2 h
  --> this : Integrable (F ∘ fun p => ins i p.1 p.2) (volume.prod volume)
  exact ⟨this.integral_prod_right,((insm i).integral_comp (inse i) F).symm.trans (integral_prod_symm _ this)⟩
lemma BM.at {f:Space→ℝ} (h:BM f) {n} (i:Fin n) : BM fun x:Fin n→Space=>f (x i) := h.comp (measurable_pi_apply i)
lemma bmc {E:Type} [TopologicalSpace E] [MeasurableSpace E] [OpensMeasurableSpace E] {f:E→ℝ} (c:Continuous f) (s:HasCompactSupport f) : BM f := ⟨c.measurable,c.bounded_above_of_compact_support s⟩
lemma pauli {ψ:Cf→ℝ} (b:BM ψ) (I:Integrable ψ) (P:Pauli 22 ψ) (N:∫ x,ψ x^2=1) {u:Space→ℝ} (ub:BM u) (ui:Integrable u) :
    (∀ i:Fin 44,Integrable fun z:Cz=>(∫ y,u y*ψ (ins i y z))^2) ∧ ∑ i:Fin 44,∫ z:Cz,(∫ y,u y*ψ (ins i y z))^2≤ 2*∫ y,u y^2 := by
  let A := fun (i:Fin 44) (z:Cz)=>∫ y,u y*ψ (ins i y z)
  let B := fun i (x:Cf)=>∫ y,u y*ψ (Function.update x i y)
  have e (i y z) : B i (ins i y z)=A i z := by simp only [A,B,ins3]
  have Bb (i) : BM (B i) := by
    obtain ⟨m,C,c⟩ := b
    --> m : Measurable ψ;  C : ℝ;  c : ∀ (x : Cf), |ψ x| ≤ C
    refine ⟨(StronglyMeasurable.integral_prod_right' (f:=fun p:Cf×Space=>u p.2*ψ (Function.update p.1 i p.2)) ((ub.1.comp measurable_snd).mul (m.comp measurable_update')).stronglyMeasurable).measurable,∫ y,|u y| *C,fun x=>?_⟩
    --> x : Cf  ⊢ |B i x| ≤ ∫ (y : Space), |u y| * C
    exact norm_integral_le_of_norm_le (f:=fun y=>u y*ψ (Function.update x i y)) (ui.abs.mul_const C) (.of_forall fun y=>by rw [norm_mul]; /-> y : Space  ⊢ ‖u y‖ * ‖ψ (Function.update x i y)‖ ≤ |u y| * C -/ exact mul_le_mul_of_nonneg_left (c _) (abs_nonneg _))
  have Ai (i) : Integrable (A i) := by simpa only [ins1] using (fub i ((ub.at i).int I)).1
  have Ab (i) : BM (A i) := by simpa only [e] using (Bb i).comp (t:=ins i 0) ((inse i).measurable.comp measurable_prodMk_left)
  refine ⟨fun i=>by simp only [sq]; exact (Ab i).int (Ai i),?_⟩
  --> ⊢ ∑ i, ∫ (z : Cz), (∫ (y : Space), u y * ψ (ins i y z)) ^ 2 ≤ 2 * ∫ (y : Space), u y ^ 2
  let f := fun i (x:Cf)=>u (x i)*B i x
  have fb (i) : BM (f i) := (ub.at i).mul (Bb i)
  have fi (i) : Integrable (f i) := by
    rw [←(insm i).integrable_comp_emb (inse i)]
    --> ⊢ Integrable (f i ∘ fun p => ins i p.1 p.2) (volume.prod volume)
    simpa only [Function.comp_def,f,e,ins1] using ui.mul_prod (Ai i)
  have F (i) {g:Cf→ℝ} (h:Integrable g) : ∫ x,f i x*g x=∫ z,A i z*∫ y,u y*g (ins i y z) := by
    rw [(fub i ((fb i).int h)).2]; congr 1; ext z
    --> z : Fin 43 → Space
    --> ⊢ ∫ (y : Space), f i (ins i y z) * g (ins i y z) = A i z * ∫ (y : Space), u y * g (ins i y z)
    rw [←integral_const_mul]; congr 1; ext y; simp only [f,e,ins1]; /-> y : Space  ⊢ u y * A i z * g (ins i y z) = A i z * (u y * g (ins i y z)) -/ ring
  let a := fun i=>∫ z,A i z^2
  set U := ∫ y,u y^2
  --> ⊢ ∑ i, ∫ (z : Cz), (∫ (y : Space), u y * ψ (ins i y z)) ^ 2 ≤ 2 * U
  have U0 : 0≤ U := integral_nonneg fun _=>sq_nonneg _
  have f1 (i) : ∫ x,f i x*ψ x=a i := by rw [F i I]; /-> ⊢ ∫ (z : Cz), A i z * ∫ (y : Space), u y * ψ (ins i y z) = a i -/ simp only [a,sq,A]
  have f2 (i j:Fin 44) (s:i.val<22↔j.val<22) : ∫ x,f i x*f j x=if i=j then U*a i else 0 := by
    rw [F i (fi j)]; split_ifs with h
    --> h : i = j  ⊢ ∫ (z : Cz), A i z * ∫ (y : Space), u y * f j (ins i y z) = U * a i
    · subst h; simp only [f,e,ins1,←mul_assoc,integral_mul_const,a]
      --> s : ↑i < 22 ↔ ↑i < 22
      --> ⊢ ∫ (z : Cz), (A i z * ∫ (a : Space), u a * u a) * A i z = U * ∫ (z : Cz), A i z ^ 2
      rw [←integral_const_mul]; congr 1; ext z; simp only [U,sq]; /-> z : Cz  ⊢ (A i z * ∫ (a : Space), u a * u a) * A i z = (∫ (y : Space), u y * u y) * (A i z * A i z) -/ ring
    --> h : ¬i = j  ⊢ ∫ (z : Cz), A i z * ∫ (y : Space), u y * f j (ins i y z) = 0
    suffices ∀ z,∫ y,u y*f j (ins i y z)=0 by simp [this]
    intro z
    --> z : Fin 43 → Space
    obtain ⟨x,hx⟩ : ∃ x:Cf,∀ y,ins i y z=Function.update x i y := ⟨_,fun y=>(ins3 i 0 y z).symm⟩
    let G := fun y w=>ψ (Function.update (Function.update x i y) j w)*(u y*u w)
    have S := integral_integral_swap (f:=G) ((b.comp (t:=fun p:Space×Space=>Function.update (Function.update x i p.1) j p.2) (by fun_prop)).int (ui.mul_prod ui))
    --> S : ∫ (x : Space), ∫ (y : Space), G x y ∂volume ∂volume = ∫ (y : Space), ∫ (x : Space), G x y ∂volume ∂volume
    have n (y w) : G w y= -G y w := by
      simp only [G]; rw [←neg_mul,←P i j h s,mul_comm (u y)]; congr 2
      --> ⊢ Function.update (Function.update x i w) j y = Function.update (Function.update x i y) j w ∘ ⇑(Equiv.swap i j)
      funext k; simp only [Function.comp,Function.update_apply,Equiv.swap_apply_def]; /-> k : Fin 44  ⊢ (if k = j then y else if k = i then w else x k) = if (if k = i then j else if k = j then i else k) = j then w else if (if k = i then j else if k = j then i else k) = i then y else x (if k = i then j else if k = j then i else k) -/ grind
    have Z : ∫ y,∫ w,G w y= -∫ y,∫ w,G y w := by
      simp only [←integral_neg]; congr 1; ext y; congr 1; ext w; /-> y w : Space  ⊢ G w y = -G y w -/ exact n y w
    have : ∫ y,u y*f j (ins i y z)=u (x j)*∫ y,∫ w,G y w := by
      simp only [hx,f,B,G,Function.update_of_ne (Ne.symm h),←integral_const_mul]
      --> ⊢ ∫ (y : Space) (a : Space), u y * (u (x j) * (u a * ψ (Function.update (Function.update x i y) j a))) = ∫ (a : Space) (a_1 : Space), u (x j) * (ψ (Function.update (Function.update x i a) j a_1) * (u a * u a_1))
      congr 1; ext y; congr 1; ext w; /-> y w : Space  ⊢ u y * (u (x j) * (u w * ψ (Function.update (Function.update x i y) j w))) = u (x j) * (ψ (Function.update (Function.update x i y) j w) * (u y * u w)) -/ ring
    rw [this]; /-> ⊢ u (x j) * ∫ (y : Space) (w : Space), G y w = 0 -/ linear_combination u (x j)/2*(S+Z)
  have K (s:Finset (Fin 44)) (hs:∀ i∈s,∀ j∈s,(i.val<22↔j.val<22)) : ∑ i∈s,a i≤ U := by
    let g := fun x=>∑ i∈s,f i x
    have gb : BM g := .sum _ fun i _=>fb i
    have gi : Integrable g := integrable_finset_sum _ fun i _=>fi i
    have g1 : ∫ x,g x*ψ x=∑ i∈s,a i := by
      simp only [g,sum_mul]; rw [integral_finset_sum _ fun i _=>(fb i).int I]; /-> ⊢ ∑ i ∈ s, ∫ (a : Cf), f i a * ψ a ∂volume = ∑ i ∈ s, a i -/ simp only [f1]
    have g2 : ∫ x,g x*g x=U*∑ i∈s,a i := by
      simp only [g,sum_mul]; rw [integral_finset_sum _ fun i _=>(fb i).int gi,mul_sum]
      --> ⊢ ∑ i ∈ s, ∫ (a : Cf), f i a * g a ∂volume = ∑ i ∈ s, U * a i
      refine sum_congr rfl fun i hi=>?_
      --> i : Fin 44;  hi : i ∈ s  ⊢ ∫ (a : Cf), f i a * g a ∂volume = U * a i
      simp only [g,mul_sum]; rw [integral_finset_sum _ fun j _=>(fb i).int (fi j),sum_congr rfl fun j hj=>f2 i j (hs i hi j hj)]; /-> ⊢ (∑ j ∈ s, if i = j then U * a i else 0) = U * a i -/ simp [hi]
    generalize ∑ i∈s,a i=T at *
    --> T : ℝ;  g1 : ∫ (x : Cf), g x * ψ x = T;  g2 : ∫ (x : Cf), g x * g x = U * T  ⊢ T ≤ U
    have := discrim_le_zero (a:=1) (b:=2*T) (c:=U*T) fun t=>by
      --> t : ℝ  ⊢ 0 ≤ 1 * (t * t) + 2 * T * t + U * T
      have : 0≤ ∫ x,t*t*(ψ x*ψ x)+2*t*(g x*ψ x)+g x*g x := integral_nonneg fun x=>by dsimp; /-> x : Cf  ⊢ 0 ≤ t * t * (ψ x * ψ x) + 2 * t * (g x * ψ x) + g x * g x -/ nlinarith only [sq_nonneg (t*ψ x+g x)]
      have p := (b.int I).const_mul (t*t); have q := (gb.int I).const_mul (2*t)
      --> p : Integrable (fun x => t * t * (ψ x * ψ x)) volume
      --> q : Integrable (fun x => 2 * t * (g x * ψ x)) volume
      simp only [sq] at N
      --> N : ∫ (x : Cf), ψ x * ψ x = 1
      rw [integral_add (p.fun_add q) (gb.int gi),integral_add p q,integral_const_mul,integral_const_mul,N,g1,g2] at this
      --> this : 0 ≤ t * t * 1 + 2 * t * T + U * T
      linarith
    --> this : discrim 1 (2 * T) (U * T) ≤ 0
    unfold discrim at this; by_contra! q; /-> this : (2 * T) ^ 2 - 4 * 1 * (U * T) ≤ 0;  q : U < T  ⊢ False -/ nlinarith only [this,U0,q]
  change ∑ i,a i≤ _
  --> ⊢ ∑ i, a i ≤ 2 * U
  rw [←sum_filter_add_sum_filter_not univ (fun i:Fin 44=>i.val<22),two_mul]
  --> ⊢ ∑ x with ↑x < 22, a x + ∑ x with ¬↑x < 22, a x ≤ U + U
  apply add_le_add <;> apply K <;> simp only [mem_filter] <;> intro i hi j hj <;> omega
def dv (i:Fin 44) (k:Fin 3) : Cf := Pi.single i (ee k)
def Ki (ψ:Cf→ℝ) (i) (x:Cf) := ∑ k,fderiv ℝ ψ x (dv i k)^2
instance : (volume:Measure Cf).IsAddHaarMeasure := Measure.pi.isAddHaarMeasure _
lemma Kii {ψ:Cf→ℝ} (h:Smo ψ) (s:HasCompactSupport ψ) (i) : Integrable (Ki ψ i) :=
  integrable_finset_sum _ fun k _=>sqi ((h.continuous_fderiv (by simp)).clm_apply continuous_const) (s.fderiv_apply ℝ _)
/-- integrable, with integral at most `c` -/
def IU (f:Cf→ℝ) (c:ℝ) := Integrable f ∧ ∫ x,f x≤ c
lemma IU.add {f g a b} (h:IU f a) (k:IU g b) : IU (fun x=>f x+g x) (a+b) := ⟨h.1.add k.1,by rw [integral_add h.1 k.1]; /-> ⊢ (∫ (a : Cf), f a) + ∫ (a : Cf), g a ≤ a + b -/ exact add_le_add h.2 k.2⟩
lemma IU.mul {f a} (h:IU f a) (c:ℝ) (p:0≤ c) : IU (fun x=>c*f x) (c*a) := ⟨h.1.const_mul c,by rw [integral_const_mul]; /-> ⊢ c * ∫ (a : Cf), f a ≤ c * a -/ exact mul_le_mul_of_nonneg_left h.2 p⟩
lemma IU.sum {ι:Type} (s:Finset ι) {f:ι→Cf→ℝ} {a:ι→ℝ} (h:∀ i∈s,IU (f i) (a i)) : IU (fun x=>∑ i∈s,f i x) (∑ i∈s,a i) :=
  ⟨integrable_finset_sum _ fun i q=>(h i q).1,by rw [integral_finset_sum _ fun i q=>(h i q).1]; /-> ⊢ ∑ i ∈ s, ∫ (a : Cf), f i a ≤ ∑ i ∈ s, a i -/ exact sum_le_sum fun i q=>(h i q).2⟩
lemma atomN (H:Facts) {A} (hA:A<13) (R:Space) {ψ:Cf→ℝ} (h:Smo ψ) (s:HasCompactSupport ψ) (P:Pauli 22 ψ) (N:∫ x,ψ x^2=1) :
    IU (fun x=>∑ i,-(th A (ix ‖x i-R‖)*Ki ψ i x+VV A (ix ‖x i-R‖)*ψ x^2)) (2*CA A) := by
  have p (m) (k:Fin 2) := pauli (bmc h.continuous s) (h.continuous.integrable_of_hasCompactSupport s) P N (u:=fun y=>uf A m k (y-R)) ((ufb A m k).1.comp (by fun_prop)) ((ufb A m k).2.comp_sub_right R)
  --> p : ∀ (m : Fin 4) (k : Fin 2), (∀ (i : Fin 44), Integrable (fun z => (∫ (y : Space), uf A m (↑k) (y - R) * ψ (ins i y z)) ^ 2) volume) ∧ ∑ i, ∫ (z : Cz), (∫ (y : Space), uf A m (↑k) (y - R) * ψ (ins i y z)) ^ 2 ≤ 2 * ∫ (y : Space), uf A m (↑k) (y - R) ^ 2
  have q (i:Fin 44) : IU (fun x=> -(th A (ix ‖x i-R‖)*Ki ψ i x+VV A (ix ‖x i-R‖)*ψ x^2)) (∑ m:Fin 4×Fin 2,∫ z:Cz,(∫ y,uf A m.1 m.2 (y-R)*ψ (ins i y z))^2) := by
    have m : Measurable fun x:Cf=>‖x i-R‖ := by fun_prop
    have I := (((BM.step (th A) m).int (Kii h s i)).fun_add ((BM.step (VV A) m).int (sqi h.continuous s))).fun_neg
    --> I : Integrable (fun i_1 => -(th A (ix ‖i_1 i - R‖) * Ki ψ i i_1 + VV A (ix ‖i_1 i - R‖) * ψ i_1 ^ 2)) volume
    have J (m:Fin 4×Fin 2) (_:m∈univ) := (p m.1 m.2).1 i
    --> J : ∀ m ∈ univ, Integrable (fun z => (∫ (y : Space), uf A m.1 (↑m.2) (y - R) * ψ (ins i y z)) ^ 2) volume
    refine ⟨I,?_⟩
    --> ⊢ ∫ (x : Cf), … x ≤ ∑ m, …
    rw [(fub i I).2,←integral_finset_sum _ J]
    --> ⊢ ∫ (z : Fin 43 → Space) (y : Space), -(th A (ix ‖ins i y z i - R‖) * Ki ψ i (ins i y z) + VV A (ix ‖ins i y z i - R‖) * ψ (ins i y z) ^ 2) ≤ ∫ (a : Cz), ∑ i_1, (∫ (y : Space), uf A i_1.1 (↑i_1.2) (y - R) * ψ (ins i y a)) ^ 2 ∂volume
    refine integral_mono (fub i I).1 (integrable_finset_sum _ J) fun z=>?_
    --> z : Fin 43 → Space
    --> ⊢ ∫ (y : Space), … ≤ ∑ i_1, (∫ (y : Space), uf A i_1.1 (↑i_1.2) (y - R) * ψ (ins i y z)) ^ 2
    let g := fun y=>ψ (Function.update (ins i 0 z) i y)
    have gs : Smo g := h.comp (contDiff_update _ _ _)
    have gc : HasCompactSupport g := s.comp_isClosedEmbedding (isClosedEmbedding_update _ _)
    have a := atom H hA (f:=fun y=>g (y+R)) (gs.comp (by fun_prop)) (gc.comp_homeomorph (Homeomorph.addRight R))
    --> a : -∑ m, ∑ k, (∫ (x : Space), uf A m (↑k) x * g (x + R)) ^ 2 ≤ ∫ (x : Space), th A (ix ‖x‖) * gr (fun y => g (y + R)) x + VV A (ix ‖x‖) * g (x + R) ^ 2
    have e (y) : gr (fun y=>g (y+R)) y=Ki ψ i (ins i (y+R) z) := by
      refine sum_congr rfl fun k _=>?_
      --> k : Fin 3;  x✝ : k ∈ univ
      --> ⊢ (fderiv ℝ (fun y => g (y + R)) y) (ee k) ^ 2 = (fderiv ℝ ψ (ins i (y + R) z)) (dv i k) ^ 2
      have : HasFDerivAt g _ (y+R) := (h.differentiable (by simp) _).hasFDerivAt.comp (y+R) (hasFDerivAt_update (𝕜:=ℝ) (ins i 0 z) (i:=i) (y+R))
      --> this : HasFDerivAt g (fderiv ℝ ψ (Function.update (ins i 0 z) i (y + R)) ∘SL ContinuousLinearMap.pi (Pi.single i (ContinuousLinearMap.id ℝ Space))) (y + R)
      rw [fderiv_comp_add_right,this.fderiv,ins3,ContinuousLinearMap.comp_apply]; congr 2
      --> ⊢ (ContinuousLinearMap.pi (Pi.single i (ContinuousLinearMap.id ℝ Space))) (ee k) = dv i k
      funext j; by_cases q:j=i
      --> j : Fin 44;  q : j = i
      --> ⊢ (ContinuousLinearMap.pi (Pi.single i (ContinuousLinearMap.id ℝ Space))) (ee k) j = dv i k j
      · subst q; simp [dv]
      --> j : Fin 44;  q : ¬j = i
      --> ⊢ (ContinuousLinearMap.pi (Pi.single i (ContinuousLinearMap.id ℝ Space))) (ee k) j = dv i k j
      · simp [dv,q]
    simp only [e] at a
    --> a : … ≤ ∫ (x : Space), th A (ix ‖x‖) * Ki ψ i (ins i (x + R) z) + VV A (ix ‖x‖) * g (x + R) ^ 2
    simp only [g,ins3] at a
    --> a : -∑ x, ∑ x_1, (∫ (x_2 : Space), uf A x (↑x_1) x_2 * ψ (ins i (x_2 + R) z)) ^ 2 ≤ ∫ (x : Space), … + VV A (ix ‖x‖) * ψ (ins i (x + R) z) ^ 2
    have t (F:Space→ℝ) := (integral_add_right_eq_self (μ:=volume) F R).symm
    --> t : ∀ (F : Space → ℝ), ∫ (x : Space), F x = ∫ (x : Space), F (x + R)
    dsimp only
    rw [integral_neg,neg_le,t,Fintype.sum_prod_type]
    --> ⊢ -∑ x, ∑ y, (∫ (y_1 : Space), uf A (x, y).1 (↑(x, y).2) (y_1 - R) * ψ (ins i y_1 z)) ^ 2 ≤ ∫ (x : Space), th A (ix ‖ins i (x + R) z i - R‖) * Ki ψ i (ins i (x + R) z) + VV A (ix ‖ins i (x + R) z i - R‖) * ψ (ins i (x + R) z) ^ 2
    conv_lhs => enter [1,2,m,2,k]; rw [t]
    --> ⊢ -∑ m, ∑ k, (∫ (x : Space), uf A (m, k).1 (↑(m, k).2) (x + R - R) * ψ (ins i (x + R) z)) ^ 2 ≤ …
    simpa only [ins1,add_sub_cancel_right] using a
  have S := IU.sum univ fun i _=>q i
  --> S : IU (fun x => ∑ i, -(th A (ix ‖x i - R‖) * Ki ψ i x + VV A (ix ‖x i - R‖) * ψ x ^ 2)) (∑ i, ∑ m, ∫ (z : Cz), (∫ (y : Space), uf A m.1 (↑m.2) (y - R) * ψ (ins i y z)) ^ 2)
  refine ⟨S.1,S.2.trans ?_⟩
  --> ⊢ ∑ i, ∑ m, ∫ (z : Cz), (∫ (y : Space), uf A m.1 (↑m.2) (y - R) * ψ (ins i y z)) ^ 2 ≤ 2 * CA A
  rw [sum_comm]
  --> ⊢ ∑ y, ∑ x, ∫ (z : Cz), (∫ (y_1 : Space), uf A y.1 (↑y.2) (y_1 - R) * ψ (ins x y_1 z)) ^ 2 ≤ 2 * CA A
  refine (sum_le_sum (g:=fun m:Fin 4×Fin 2=>2*cost A (ll m.1) m.2) fun m _=>(p m.1 m.2).2.trans ?_).trans_eq ?_
  --> m : Fin 4 × Fin 2;  x✝ : m ∈ univ
  --> ⊢ 2 * ∫ (y : Space), uf A m.1 (↑m.2) (y - R) ^ 2 ≤ 2 * cost A (ll m.1) ↑m.2
  · rw [integral_sub_right_eq_self (fun y=>uf A m.1 m.2 y^2)]; /-> ⊢ 2 * ∫ (x : Space), uf A m.1 (↑m.2) x ^ 2 ∂volume ≤ 2 * cost A (ll m.1) ↑m.2 -/ linarith [ufc A m.1 m.2]
  --> ⊢ ∑ i, 2 * cost A (ll i.1) ↑i.2 = 2 * CA A
  · simp [Fintype.sum_prod_type,Fin.sum_univ_four,ll,CA,sum_range_succ]; /-> ⊢ 2 * cost A 0 0 + 2 * cost A 0 1 + (2 * cost A 1 0 + 2 * cost A 1 1) + (2 * cost A 1 0 + 2 * cost A 1 1) + (2 * cost A 1 0 + 2 * cost A 1 1) = 2 * (cost A 0 0 + 3 * cost A 1 0 + (cost A 0 1 + 3 * cost A 1 1)) -/ ring
lemma hardy {ψ:Cf→ℝ} (h:Smo ψ) (s:HasCompactSupport ψ) (i) (d:Cf→Space) (ds:ContDiff ℝ (⊤:ℕ∞) d) (dl:∀ x (t:ℝ) k,d (x+t•dv i k)=d x+t•ee k) :
    IU (fun x=>1/‖d x‖^2*ψ x^2) (4*∫ x,Ki ψ i x) := by
  have c := h.continuous
  --> c : Continuous ψ
  have dc := ds.continuous
  --> dc : Continuous d
  let G := fun (e:ℝ) x=>‖d x‖^2/(‖d x‖^2+e)^2*ψ x^2
  have s2 : HasCompactSupport fun x=>ψ x^2 := by simp only [sq]; /-> ⊢ HasCompactSupport fun x => ψ x * ψ x -/ exact s.mul_left
  have K (e:ℝ) (he:0<e) : IU (G e) (4*∫ x,Ki ψ i x) := by
    have I : Integrable (G e) := Continuous.integrable_of_hasCompactSupport (by fun_prop (disch:=intros; positivity)) s2.mul_left
    let F := fun k x=>d x k/(‖d x‖^2+e)*ψ x^2
    have Fs (k) : Smo (F k) := (((svs (XX k)).comp ds).div ((ds.norm_sq ℝ).add contDiff_const) (fun x=>by positivity)).mul (h.pow 2)
    have Fc (k) : HasCompactSupport (F k) := s2.mul_left
    have Z (k) : IU (fun x=>fderiv ℝ (F k) x (dv i k)) 0 := by
      have J : Integrable (fun x=>fderiv ℝ (F k) x (dv i k)) := (((Fs k).continuous_fderiv (by simp)).clm_apply continuous_const).integrable_of_hasCompactSupport ((Fc k).fderiv_apply ℝ _)
      have := integral_mul_fderiv_eq_neg_fderiv_mul_of_integrable (μ:=volume) (f:=fun _=>(1:ℝ)) (g:=F k) (v:=dv i k) (by simp) (J.const_mul 1) (((Fs k).continuous.integrable_of_hasCompactSupport (Fc k)).const_mul 1) (by simp) (fun x _=>(Fs k).differentiable (by simp) x)
      --> this : ∫ (x : Cf), 1 * (fderiv ℝ (F k) x) (dv i k) = -∫ (x : Cf), (fderiv ℝ (fun x => 1) x) (dv i k) * F k x
      exact ⟨J,by simpa using this.le⟩
    have T := ((show IU _ _ from ⟨Kii h s i,le_rfl⟩).mul 4 (by norm_num)).add ((IU.sum univ fun k _=>Z k).mul 2 (by norm_num))
    --> T : IU (fun x => 4 * Ki ψ i x + 2 * ∑ i_1, (fderiv ℝ (F i_1) x) (dv i i_1)) ((4 * ∫ (x : Cf), Ki ψ i x) + 2 * ∑ i, 0)
    refine ⟨I,((integral_mono I T.1 fun x=>?_).trans T.2).trans (by simp)⟩
    --> x : Cf  ⊢ G e x ≤ 4 * Ki ψ i x + 2 * ∑ i_1, (fderiv ℝ (F i_1) x) (dv i i_1)
    have p : 0<‖d x‖^2+e := by positivity
    let w := (‖d x‖^2+e)⁻¹
    have D (k) : fderiv ℝ (F k) x (dv i k)=(‖d x‖^2+e-2*d x k^2)*w^2*ψ x^2+2*d x k*w*ψ x*fderiv ℝ ψ x (dv i k) := by
      refine (((Fs k).differentiable (by simp) x).hasFDerivAt.hasLineDerivAt _).unique ?_
      --> ⊢ HasLineDerivAt ℝ (F k) (… + …) x (dv i k)
      have a : HasDerivAt _ _ _ := (h.differentiable (by simp) x).hasFDerivAt.hasLineDerivAt (dv i k)
      --> a : HasDerivAt (fun t => ψ (x + t • dv i k)) ((fderiv ℝ ψ x) (dv i k)) 0
      have t := hasDerivAt_id' (0:ℝ)
      --> t : HasDerivAt (fun x => x) 1 0
      have b := ((t.const_add (d x k)).fun_div ((t.fun_mul (t.add_const (2*d x k))).const_add (‖d x‖^2+e)) (by simpa using p.ne')).fun_mul (a.fun_pow 2)
      refine (b.congr_deriv ?_).congr_of_eventuallyEq (.of_forall fun t=>?_)
      --> ⊢ (1 * (‖d x‖ ^ 2 + e + 0 * (0 + 2 * (d x).ofLp k)) - ((d x).ofLp k + 0) * (1 * (0 + 2 * (d x).ofLp k) + 0 * 1)) / (‖d x‖ ^ 2 + e + 0 * (0 + 2 * (d x).ofLp k)) ^ 2 * ψ (x + 0 • dv i k) ^ 2 + ((d x).ofLp k + 0) / (‖d x‖ ^ 2 + e + 0 * (0 + 2 * (d x).ofLp k)) * (↑2 * ψ (x + 0 • dv i k) ^ (2 - 1) * (fderiv ℝ ψ x) (dv i k)) = … + …
      · simp [w]; /-> ⊢ (‖d x‖ ^ 2 + e - (d x).ofLp k * (2 * (d x).ofLp k)) / (‖d x‖ ^ 2 + e) ^ 2 * ψ x ^ 2 + (d x).ofLp k / (‖d x‖ ^ 2 + e) * (2 * ψ x * (fderiv ℝ ψ x) (dv i k)) = … * ((‖d x‖ ^ 2 + e) ^ 2)⁻¹ * ψ x ^ 2 + 2 * (d x).ofLp k * (‖d x‖ ^ 2 + e)⁻¹ * ψ x * (fderiv ℝ ψ x) (dv i k) -/ field_simp
      --> t : ℝ
      --> ⊢ (fun t => F k (x + t • dv i k)) t = (fun i_1 => ((d x).ofLp k + i_1) / (‖d x‖ ^ 2 + e + i_1 * (i_1 + 2 * (d x).ofLp k)) * ψ (x + i_1 • dv i k) ^ 2) t
      · simp only [F,dl,norm_add_sq_real]; simp [ee,norm_smul,inner_smul_right,EuclideanSpace.inner_single_right]; left; /-> ⊢ ((d x).ofLp k + t) / (‖d x‖ ^ 2 + 2 * (t * (d x).ofLp k) + t ^ 2 + e) = ((d x).ofLp k + t) / (‖d x‖ ^ 2 + e + t * (t + 2 * (d x).ofLp k)) -/ ring
    have a : 0≤ ∑ k,(2*fderiv ℝ ψ x (dv i k)+d x k*w*ψ x)^2+6*e*w^2*ψ x^2 := by positivity
    have b : G e x=‖d x‖^2*w^2*ψ x^2 := by simp only [G,w,inv_pow,div_eq_mul_inv]
    simp only [b,D,Ki,nsq,Fin.sum_univ_three] at a ⊢
    --> a : 0 ≤ (2 * (fderiv ℝ ψ x) (dv i 0) + (d x).ofLp 0 * w * ψ x) ^ 2 + (2 * (fderiv ℝ ψ x) (dv i 1) + (d x).ofLp 1 * w * ψ x) ^ 2 + (2 * (fderiv ℝ ψ x) (dv i 2) + (d x).ofLp 2 * w * ψ x) ^ 2 + 6 * e * w ^ 2 * ψ x ^ 2
    --> ⊢ (long)
    linear_combination a
  let g := fun n:ℕ=>G (1/(n+1))
  have g0 (n x) : 0≤ g n x := by simp only [g,G]; /-> ⊢ 0 ≤ ‖d x‖ ^ 2 / (‖d x‖ ^ 2 + 1 / (↑n + 1)) ^ 2 * ψ x ^ 2 -/ positivity
  have T (x) : Filter.Tendsto (g · x) .atTop (nhds (1/‖d x‖^2*ψ x^2)) := by
    by_cases z:‖d x‖=0
    --> z : ‖d x‖ = 0
    · simp [g,G,z]
    --> z : ¬‖d x‖ = 0
    have : ContinuousAt (G · x) 0 := by simp only [G]; /-> ⊢ ContinuousAt (fun x_1 => ‖d x‖ ^ 2 / (‖d x‖ ^ 2 + x_1) ^ 2 * ψ x ^ 2) 0 -/ fun_prop (disch:=simpa using z)
    have e : G 0 x=1/‖d x‖^2*ψ x^2 := by simp only [G,add_zero]; /-> ⊢ ‖d x‖ ^ 2 / (‖d x‖ ^ 2) ^ 2 * ψ x ^ 2 = 1 / ‖d x‖ ^ 2 * ψ x ^ 2 -/ field_simp
    rw [←e]; /-> ⊢ Filter.Tendsto (fun x_1 => g x_1 x) Filter.atTop (nhds (G 0 x)) -/ exact this.tendsto.comp tendsto_one_div_add_atTop_nhds_zero_nat
  have L : ∫⁻ x,ENNReal.ofReal (1/‖d x‖^2*ψ x^2)≤ .ofReal (4*∫ x,Ki ψ i x) := by
    rw [lintegral_congr fun x=>(ENNReal.tendsto_ofReal (T x)).liminf_eq.symm]
    --> ⊢ ∫⁻ (a : Cf), Filter.liminf (fun a_1 => ENNReal.ofReal (g a_1 a)) Filter.atTop ≤ …
    refine (lintegral_liminf_le (fun n=>by simp only [g,G]; fun_prop)).trans (Filter.liminf_le_of_frequently_le' (.of_forall fun n=>?_))
    --> n : ℕ  ⊢ ∫⁻ (a : Cf), ENNReal.ofReal (g n a) ≤ ENNReal.ofReal (4 * ∫ (x : Cf), Ki ψ i x)
    have k : IU (g n) _ := K _ (by positivity)
    --> k : IU (g n) (4 * ∫ (x : Cf), Ki ψ i x)
    rw [←ofReal_integral_eq_lintegral_ofReal k.1 (.of_forall (g0 n))]; /-> ⊢ ENNReal.ofReal (∫ (x : Cf), g n x) ≤ ENNReal.ofReal (4 * ∫ (x : Cf), Ki ψ i x) -/ exact ENNReal.ofReal_le_ofReal k.2
  have m : AEStronglyMeasurable (fun x=>1/‖d x‖^2*ψ x^2) volume := Measurable.aestronglyMeasurable (by fun_prop)
  have n : Filter.EventuallyLE (ae volume) 0 fun x=>1/‖d x‖^2*ψ x^2 := .of_forall fun x=>by dsimp; /-> x : Cf  ⊢ 0 ≤ 1 / ‖d x‖ ^ 2 * ψ x ^ 2 -/ positivity
  refine ⟨⟨m,(hasFiniteIntegral_iff_ofReal n).2 (L.trans_lt ENNReal.ofReal_lt_top)⟩,?_⟩
  --> ⊢ ∫ (x : Cf), (fun x => 1 / ‖d x‖ ^ 2 * ψ x ^ 2) x ≤ 4 * ∫ (x : Cf), Ki ψ i x
  rw [integral_eq_lintegral_of_nonneg_ae n m]
  --> ⊢ (∫⁻ (a : Cf), ENNReal.ofReal (1 / ‖d a‖ ^ 2 * ψ a ^ 2)).toReal ≤ 4 * ∫ (x : Cf), Ki ψ i x
  exact ENNReal.toReal_le_of_le_ofReal (by unfold Ki; positivity) L
lemma hardyN {ψ:Cf→ℝ} (h:Smo ψ) (s:HasCompactSupport ψ) (i) (R:Space) : IU (fun x=>1/‖x i-R‖^2*ψ x^2) (4*∫ x,Ki ψ i x) :=
  hardy h s i (fun x=>x i-R) (by fun_prop) fun x t k=>by simp [dv]; /-> ⊢ x i + t • ee k - R = x i - R + t • ee k -/ abel
lemma hardyE {ψ:Cf→ℝ} (h:Smo ψ) (s:HasCompactSupport ψ) (i j) : IU (fun x=>1/‖x i-x j‖^2*ψ x^2) (4*∫ x,Ki ψ i x) := by
  by_cases q:j=i
  --> q : j = i
  · simp [q,IU]; unfold Ki; /-> ⊢ 0 ≤ ∫ (x : Cf), ∑ k, (fderiv ℝ ψ x) (dv i k) ^ 2 -/ positivity
  --> q : ¬j = i
  exact hardy h s i (fun x=>x i-x j) (by fun_prop) fun x t k=>by simp [dv,q]; /-> x : Cf;  t : ℝ;  k : Fin 3  ⊢ x i + t • ee k - x j = x i - x j + t • ee k -/ abel
def ga (a:ℝ) (A x:Space) := Real.exp (-a*‖x-A‖^2)
lemma gab {a} (h:0≤ a) (A) : BM (ga a A) := ⟨by unfold ga; fun_prop,1,fun x=>by simp [ga]; positivity⟩
lemma cfp {a} (h:0<a) : 0<cf a := by unfold cf; positivity
lemma gaI {a} (h:0<a) (A) : ∫ x,ga a A x=cf a := by
  unfold ga
  rw [integral_sub_right_eq_self (fun x:Space=>Real.exp (-a*‖x‖^2)),GaussianFourier.integral_rexp_neg_mul_sq_norm h,cf,Real.sqrt_eq_rpow,←Real.rpow_natCast,←Real.rpow_mul (by positivity)]; norm_num
lemma gai {a} (h:0<a) (A) : Integrable (ga a A) := .of_integral_ne_zero (by rw [gaI h]; exact (cfp h).ne')
def cen (a b:ℝ) (A B:Space) : Space := .toLp 2 fun k=>(a*A k+b*B k)/(a+b)
lemma gam {a b:ℝ} (h:0<a+b) (A B x) : ga a A x*ga b B x=ga (a*b/(a+b)) B A*ga (a+b) (cen a b A B) x := by
  simp only [ga,←Real.exp_add,nsq,Fin.sum_univ_three,cen,PiLp.sub_apply]; congr 1; field_simp; ring
def HI {E:Type} [MeasureSpace E] (f:E→ℝ) (c:ℝ) := Integrable f ∧ ∫ x,f x=c
section
variable {E:Type} [MeasureSpace E] {f g:E→ℝ} {a b:ℝ}
lemma HI.add (h:HI f a) (k:HI g b) : HI (fun x=>f x+g x) (a+b) := ⟨h.1.add k.1,by rw [integral_add h.1 k.1,h.2,k.2]⟩
lemma HI.mul (h:HI f a) (c:ℝ) : HI (fun x=>c*f x) (c*a) := ⟨h.1.const_mul c,by rw [integral_const_mul,h.2]⟩
lemma HI.sum {ι:Type} (s:Finset ι) {f:ι→E→ℝ} {a:ι→ℝ} (h:∀ i∈s,HI (f i) (a i)) : HI (fun x=>∑ i∈s,f i x) (∑ i∈s,a i) := …  -- left out, as it's much like another proof
lemma HI.rg (n:ℕ) {f:ℕ→E→ℝ} {a:ℕ→ℝ} (h:∀ i<n,HI (f i) (a i)) : HI (fun x=>∑ i∈range n,f i x) (∑ i∈range n,a i) := .sum _ fun i q=>h i (mem_range.1 q)
lemma HI.to (h:HI f a) (p:∀ x,f x=g x) (q:a=b) : HI g b := by rwa [←funext p,←q]
end
macro "sc" : tactic => `(tactic| repeat (with_reducible refine Finset.sum_congr rfl fun _ _=>?_))
lemma ga2 {a b:ℝ} (h:0<a+b) (A B) : HI (fun x=>ga a A x*ga b B x) (ov a b (‖A-B‖^2)) :=
  (HI.mul ⟨gai h _,gaI h _⟩ _).to (fun x=>(gam h A B x).symm) (mul_comm _ _)
def RR (A:ℕ) : Space := .toLp 2 fun k=>pos A k
lemma dNe (A B) : dN A B=‖RR A-RR B‖^2 := by rw [nsq,dN,sum_range]; /-> ⊢ ∑ i, (pos A ↑i - pos B ↑i) ^ 2 = ∑ k, (RR A - RR B).ofLp k ^ 2 -/ rfl
lemma yv0 {r} (h:0≤ r) : 0≤ yv r := by unfold yv; positivity
lemma yv1 {r} (h:0≤ r) : yv r≤ 1/r := by unfold yv; gcongr; rw [Real.exp_le_one_iff]; /-> ⊢ -0.25 * r ≤ 0 -/ linarith
lemma yva {r s} (h:0<r) (k:r≤ s) : yv s≤ yv r := div_le_div₀ (Real.exp_nonneg _) (Real.exp_le_exp.2 (by linarith)) h k
lemma exa {t r s:ℝ} (p:0≤ t) (h:0≤ r) (k:r≤ s) : Real.exp (-t*s^2)≤ Real.exp (-t*r^2) := by simp only [neg_mul]; gcongr
lemma sand (H:Facts) {r} (h:0<r) : vlo r≤ yv r+0.000001 ∧ yv r≤ vhi r+0.0000001/r^2 := by
  obtain ⟨a,b,⟨c,d,e,f⟩,g,-⟩ := H
  --> a : ∀ k < 30, 0 ≤ cg k ∧ 0 ≤ cl k ∧ 0 < tk k;  b : ∀ k < 14, 0 ≤ cu k ∧ 0 ≤ tu k
  --> c : vlo 0 ≤ yv (rg 0);  d : vlo (rg 2100000) ≤ 1e-6;  e : tu 0 = 0;  f : yv (rg 2100000) ≤ cu 0
  --> g : ∀ i < 2100000, vlo (rg i) ≤ yv (rg (i + 1)) + 1e-6 ∧ yv (rg i) ≤ vhi (rg (i + 1)) + 1e-7 / rg (i + 1) ^ 2
  generalize 2100000=N at *
  --> N : ℕ;  d : vlo (rg N) ≤ 1e-6;  f : yv (rg N) ≤ cu 0
  --> g : ∀ i < N, vlo (rg i) ≤ yv (rg (i + 1)) + 1e-6 ∧ yv (rg i) ≤ vhi (rg (i + 1)) + 1e-7 / rg (i + 1) ^ 2
  have L {r s} (h:0≤ r) (k:r≤ s) : vlo s≤ vlo r := sum_le_sum fun i q=>
    have z := a i (mem_range.1 q); mul_le_mul_of_nonneg_left (exa z.2.2.le h k) (add_nonneg z.1 z.2.1)
  have U {r s} (h:0≤ r) (k:r≤ s) : vhi s≤ vhi r := sum_le_sum fun i q=>
    have z := b i (mem_range.1 q); mul_le_mul_of_nonneg_left (exa z.2 h k) z.1
  have p (i) : 0<rg i := by unfold rg; /-> ⊢ 0 < Real.exp (↑i / 100000) / 10000000 -/ positivity
  have u : cu 0≤ vhi r := le_trans (by simp [e]) (single_le_sum (f:=fun k=>cu k*Real.exp (-tu k*r^2)) (a:=0) (s:=range 14) (fun i q=>mul_nonneg (b i (mem_range.1 q)).1 (Real.exp_nonneg _)) (by simp))
  by_cases x:r≤ rg 0
  --> x : r ≤ rg 0
  · have : 1/r≤ 0.0000001/r^2 := by simp [rg] at x; field_simp; /-> x : r ≤ 10000000⁻¹  ⊢ r ≤ 1e-7 -/ linarith
    constructor <;> linarith [L le_rfl h.le,yva h x,yv1 h.le,(b 0 (by omega)).1]
  --> x : ¬r ≤ rg 0
  by_cases y:rg N≤ r
  --> y : rg N ≤ r
  · have : 0≤ 0.0000001/r^2 := by positivity
    constructor <;> linarith [L (p _).le y,yva (p _) y,yv0 h.le]
  --> y : ¬rg N ≤ r
  obtain ⟨i,hi,l,m⟩ : ∃ i<N,rg i≤ r ∧ r≤ rg (i+1) := by
    by_contra! z
    --> z : ∀ i < N, rg i ≤ r → rg (i + 1) < r  ⊢ False
    have : ∀ i≤ N,rg i≤ r := fun i=>by
      --> i : ℕ  ⊢ i ≤ N → rg i ≤ r
      induction i with
      --> ⊢ 0 ≤ N → rg 0 ≤ r
      | zero => exact fun _=>le_of_not_ge x
      --> ih : i ≤ N → rg i ≤ r  ⊢ i + 1 ≤ N → rg (i + 1) ≤ r
      | succ i ih => exact fun q=>(z i q (ih (by omega))).le
    exact y (this N le_rfl)
  have : 0.0000001/rg (i+1)^2≤ 0.0000001/r^2 := by gcongr
  constructor <;> linarith [(g i hi).1,(g i hi).2,L (p _).le l,U h.le m,yva (p _) l,yva h m]
lemma nuce : nuclei=(List.range 13).map fun A=>((Z A:ℝ),RR A) := by
  have (A:ℕ) : RR A= !₂[pos A 0,pos A 1,pos A 2] := by ext i; /-> i : Fin 3  ⊢ (RR A).ofLp i = !₂[pos A 0, pos A 1, pos A 2].ofLp i -/ fin_cases i <;> rfl
  simp [nuclei,List.range_succ,this,Z,pos]
def SS := screened yv 44 22 nuclei
lemma pote (x:Cf) : SS.potential x=EN+∑ i,(∑ j∈Iio i,yv ‖x i-x j‖-∑ A∈range 13,Z A*yv ‖x i-RR A‖) := by
  have : screenedRepulsion yv nuclei=EN := by
    rw [nuce]; simp [List.range_succ,screenedRepulsion,EN,dNe,sum_range_succ]; ring
  change screenedRepulsion yv nuclei+_=_
  --> ⊢ screenedRepulsion yv nuclei + ∑ i, (∑ j < i, yv ‖x i - x j‖ - (List.map (fun n => n.1 * yv ‖x i - n.2‖) nuclei).sum) = …
  rw [this,nuce]; /-> ⊢ EN + ∑ i, (∑ j < i, yv ‖x i - x j‖ - (List.map (fun n => n.1 * yv ‖x i - n.2‖) (List.map (fun A => (↑(Z A), RR A)) (List.range 13))).sum) = … -/ rfl
def den (ψ:Cf→ℝ) (x:Cf) := (∑ i,Ki ψ i x)/2+SS.potential x*ψ x^2
lemma ene {ψ} (h:SS.IsState ψ) : HI (den ψ) (SS.energy ψ) := by
  have c := h.1.continuous
  --> c : Continuous ψ
  have I : Integrable fun x=>ψ x^2 := sqi c h.2.1
  have Y {d:Cf→Space} (k:Integrable fun x=>1/‖d x‖^2*ψ x^2) (m:Measurable d) : Integrable fun x=>yv ‖d x‖*ψ x^2 := by
    refine (I.fun_add k).mono' (Measurable.aestronglyMeasurable (by unfold yv; fun_prop)) (.of_forall fun x=>?_)
    --> x : Fin 44 → Space  ⊢ ‖yv ‖d x‖ * ψ x ^ 2‖ ≤ ψ x ^ 2 + 1 / ‖d x‖ ^ 2 * ψ x ^ 2
    have n := norm_nonneg (d x)
    --> n : 0 ≤ ‖d x‖
    rw [Real.norm_of_nonneg (mul_nonneg (yv0 n) (sq_nonneg _)),←one_add_mul,←one_div_pow]
    --> ⊢ yv ‖d x‖ * ψ x ^ 2 ≤ (1 + (1 / ‖d x‖) ^ 2) * ψ x ^ 2
    gcongr; /-> ⊢ yv ‖d x‖ ≤ 1 + (1 / ‖d x‖) ^ 2 -/ nlinarith [yv1 n,sq_nonneg (1/‖d x‖-1/2)]
  constructor
  --> ⊢ Integrable (den ψ) volume
  · refine ((integrable_finset_sum _ fun i _=>Kii h.1 h.2.1 i).div_const 2).fun_add ?_
    --> ⊢ Integrable (fun i => SS.potential i * ψ i ^ 2) volume
    simp only [pote,add_mul,sum_mul,sub_mul,mul_assoc]
    --> ⊢ Integrable (fun i => EN * ψ i ^ 2 + ∑ x, (∑ i_1 < x, yv ‖i x - i i_1‖ * ψ i ^ 2 - ∑ x_1 ∈ range 13, ↑(Z x_1) * (yv ‖i x - RR x_1‖ * ψ i ^ 2))) volume
    exact (I.const_mul _).add (integrable_finset_sum _ fun i _=>(integrable_finset_sum _ fun j _=>Y (hardyE h.1 h.2.1 i j).1 (by fun_prop)).sub (integrable_finset_sum _ fun A _=>(Y (hardyN h.1 h.2.1 i (RR A)).1 (by fun_prop)).const_mul _))
  --> ⊢ ∫ (x : Cf), den ψ x = SS.energy ψ
  · unfold Particles.energy den; congr 1; ext x; congr 1
    --> x : Cf  ⊢ (∑ i, Ki ψ i x) / 2 = kinetic SS.mass ψ x
    simp only [kinetic,SS,screened,Ki,dv,ee,sum_div,mul_one]
lemma aeg : ∀ᵐ x:Cf,(∀ i j,i≠j→0<‖x i-x j‖) ∧ ∀ i A,0<‖x i-RR A‖ := by
  simp only [Filter.eventually_and,ae_all_iff,norm_pos_iff]
  --> ⊢ (∀ (i i_1 : Fin 44), i ≠ i_1 → ∀ᵐ (a : Cf), a i - a i_1 ≠ 0) ∧ ∀ (i : Fin 44) (i_1 : ℕ), ∀ᵐ (a : Cf), a i - RR i_1 ≠ 0
  refine ⟨fun i j h=>?_,fun i A=>?_⟩
  --> i j : Fin 44;  h : i ≠ j  ⊢ ∀ᵐ (a : Cf), a i - a j ≠ 0
  · let L : Cf→ₗ[ℝ]Space := LinearMap.proj (R:=ℝ) (φ:=fun _:Fin 44=>Space) i-LinearMap.proj (R:=ℝ) (φ:=fun _:Fin 44=>Space) j
    refine measure_eq_zero_iff_ae_notMem.1 (Measure.addHaar_submodule volume (LinearMap.ker L) fun q=>?_)
    --> q : L.ker = ⊤  ⊢ False
    have : dv i 0∈LinearMap.ker L := q ▸ Submodule.mem_top
    simp [L,dv,h.symm,ee] at this
  --> i : Fin 44;  A : ℕ  ⊢ ∀ᵐ (a : Cf), a i - RR A ≠ 0
  · simp only [sub_ne_zero]; /-> ⊢ ∀ᵐ (a : Cf), a i ≠ RR A -/ exact Measure.ae_eval_ne (fun _:Fin 44=>(volume:Measure Space)) i (RR A)
lemma tri (f:Fin 44→Fin 44→ℝ) (h:∀ i j,f i j=f j i) : ∑ i,∑ j,f i j=2*∑ i,∑ j∈Iio i,f i j+∑ i,f i i := …  -- left out, as it's much like another proof
lemma Zs : ∑ A∈range 13,(Z A:ℝ)=44 := by norm_num [sum_range_succ,Z]
lemma grid (H:Facts) : ∀ i<1400,∀ j<1400,∀ k<1400,(∑ A∈range 13,ti A (JJ A i j k)) ≤ 999600 ∧ (∑ A∈range 13,oi A (JJ A i j k)) ≤ 1000000 := by
  intro i hi j hj k hk
  --> i : ℕ;  hi : i < 1400;  j : ℕ;  hj : j < 1400;  k : ℕ;  hk : k < 1400
  obtain ⟨a,b,c⟩ := H.2.2.2.2.2.2.2.2.2.2.2.2.1
  --> a : ∀ q < 400000, JQ q ≤ JQ (q + 1);  b : ∀ A < 13, ∀ k < 1400, DB A (k / 20) ≤ DD A 2 k
  --> c : ∀ i < 1400, ∀ j < 1400, ∀ b < 70, ∑ A ∈ range 13, ti A (JB A i j b) ≤ 999600 ∧ ∑ A ∈ range 13, oi A (JB A i j b) ≤ 1000000 ∨ ∀ k < 20, ∑ A ∈ range 13, ti A (JJ A i j (20 * b + k)) ≤ 999600 ∧ ∑ A ∈ range 13, oi A (JJ A i j (20 * b + k)) ≤ 1000000
  have m : Monotone fun q=>JQ (min 400000 q) := monotone_nat_of_le_succ fun q=>by
    --> q : ℕ  ⊢ JQ (min 400000 q) ≤ JQ (min 400000 (q + 1))
    by_cases h:q<400000
    --> h : q < 400000
    · rw [min_eq_right (by omega),min_eq_right (by omega)]; /-> ⊢ JQ q ≤ JQ (q + 1) -/ exact a q h
    --> h : ¬q < 400000
    · rw [min_eq_left (by omega),min_eq_left (by omega)]
  rcases c i hi j hj (k/20) (by omega) with c|c
  --> c : ∑ A ∈ range 13, ti A (JB A i j (k / 20)) ≤ 999600 ∧ ∑ A ∈ range 13, oi A (JB A i j (k / 20)) ≤ 1000000
  · have t (A:ℕ) (h:A∈range 13) := H.2.2.2.2.2.2.2.2.2.1 A (mem_range.1 h) (JJ A i j k) (Nat.lt_succ_of_le (H.2.2.2.2.2.2.2.2.2.2.1 _ (Nat.lt_succ_of_le (min_le_left _ _))).1) (JB A i j (k/20)) (Nat.lt_succ_of_le (m (Nat.add_le_add_left (b A (mem_range.1 h) k hk) _)))
    --> t : ∀ A ∈ range 13, ti A (JJ A i j k) ≤ ti A (JB A i j (k / 20)) ∧ oi A (JJ A i j k) ≤ oi A (JB A i j (k / 20))
    exact ⟨(sum_le_sum fun A h=>(t A h).1).trans c.1,(sum_le_sum fun A h=>(t A h).2).trans c.2⟩
  --> c : ∀ k_1 < 20, ∑ A ∈ range 13, ti A (JJ A i j (20 * (k / 20) + k_1)) ≤ 999600 ∧ ∑ A ∈ range 13, oi A (JJ A i j (20 * (k / 20) + k_1)) ≤ 1000000
  · have := c (k%20) (by omega)
    --> this : ∑ A ∈ range 13, ti A (JJ A i j (20 * (k / 20) + k % 20)) ≤ 999600 ∧ ∑ A ∈ range 13, oi A (JJ A i j (20 * (k / 20) + k % 20)) ≤ 1000000
    rwa [Nat.div_add_mod] at this
lemma part (H:Facts) (x:Space) : ∑ A∈range 13,th A (ix ‖x-RR A‖)≤ 0.4998 ∧ ∀ k<30,∑ A∈range 13,chi A k (ix ‖x-RR A‖/32)^2≤ 1 := by
  have g := grid H
  --> g : ∀ i < 1400, ∀ j < 1400, ∀ k < 1400, ∑ A ∈ range 13, ti A (JJ A i j k) ≤ 999600 ∧ ∑ A ∈ range 13, oi A (JJ A i j k) ≤ 1000000
  obtain ⟨-,-,-,-,-,-,-,-,c,m,q,d,-⟩ := H
  --> c : ∀ A < 13, ∀ k < 30, ∀ j < 1601, 0 ≤ chi A k j ∧ chi A k j ^ 2 ≤ ↑(oi A j) / 1000000
  --> m : ∀ A < 13, ∀ j < 1601, ∀ i < j + 1, ti A j ≤ ti A i ∧ oi A j ≤ oi A i
  --> q : ∀ q < 400001, JQ q ≤ 1600 ∧ (JQ q = 0 ∨ rr (32 * JQ q) ^ 2 * 6400 ≤ ↑q)
  --> d : ∀ A < 13, ∀ d < 3, ∀ i < 1400, DD A d i = 0 ∨ 0 < i ∧ √↑(DD A d i) ≤ ↑i - 700 - 80 * pos A d ∨ i < 1399 ∧ √↑(DD A d i) ≤ 80 * pos A d + 699 - ↑i
  have (k:Fin 3) : ∃ i<1400,∀ A<13,(DD A k i:ℝ)≤ 6400*(x k-pos A k)^2 := by
    let i := min 1399 ⌊80*x k+700⌋₊
    refine ⟨i,by omega,fun A hA=>?_⟩
    --> A : ℕ;  hA : A < 13
    rcases d A hA k k.2 i (by omega) with h|⟨a,b⟩|⟨a,b⟩
    --> h : DD A (↑k) i = 0
    · rw [h]; push_cast; /-> ⊢ 0 ≤ 6400 * (x.ofLp k - pos A ↑k) ^ 2 -/ positivity
    --> a : 0 < i;  b : √↑(DD A (↑k) i) ≤ ↑i - 700 - 80 * pos A ↑k
    · have : (i:ℝ)≤ 80*x k+700 := (Nat.le_floor_iff' a.ne').1 (min_le_right _ _)
      have := (Real.sqrt_le_iff.1 (b.trans (show _≤ 80*(x k-pos A k) by linarith))).2
      --> this : ↑(DD A (↑k) i) ≤ (80 * (x.ofLp k - pos A ↑k)) ^ 2
      linarith
    --> a : i < 1399;  b : √↑(DD A (↑k) i) ≤ 80 * pos A ↑k + 699 - ↑i
    · have := Nat.lt_floor_add_one (80*x k+700)
      --> this : 80 * x.ofLp k + 700 < ↑⌊80 * x.ofLp k + 700⌋₊ + 1
      rw [show ⌊80*x k+700⌋₊=i by omega] at this
      --> this : 80 * x.ofLp k + 700 < ↑i + 1
      have := (Real.sqrt_le_iff.1 (b.trans (show _≤  -80*(x k-pos A k) by linarith))).2
      --> this : ↑(DD A (↑k) i) ≤ (-80 * (x.ofLp k - pos A ↑k)) ^ 2
      linarith
  choose i hi D using this
  --> i : Fin 3 → ℕ;  hi : ∀ (k : Fin 3), i k < 1400
  --> D : ∀ (k : Fin 3), ∀ A < 13, ↑(DD A (↑k) (i k)) ≤ 6400 * (x.ofLp k - pos A ↑k) ^ 2
  obtain ⟨a,b⟩ := g _ (hi 0) _ (hi 1) _ (hi 2)
  --> a : ∑ A ∈ range 13, ti A (JJ A (i 0) (i 1) (i 2)) ≤ 999600
  --> b : ∑ A ∈ range 13, oi A (JJ A (i 0) (i 1) (i 2)) ≤ 1000000
  have n (A) : ix ‖x-RR A‖/32<1601 := by have := ixn ‖x-RR A‖; /-> this : ix ‖x - RR A‖ ≤ 51200 -/ omega
  have M (A) (hA:A∈range 13) := m A (mem_range.1 hA) _ (n A) (JJ A (i 0) (i 1) (i 2)) (by
    --> A : ℕ;  hA : A ∈ range 13  ⊢ JJ A (i 0) (i 1) (i 2) < ix ‖x - RR A‖ / 32 + 1
    rw [mem_range] at hA
    --> hA : A < 13
    unfold JJ
    --> ⊢ JQ (min 400000 (DD A 0 (i 0) + DD A 1 (i 1) + DD A 2 (i 2))) < ix ‖x - RR A‖ / 32 + 1
    have z : ((min 400000 (DD A 0 (i 0)+DD A 1 (i 1)+DD A 2 (i 2)):ℕ):ℝ)≤ 6400*‖x-RR A‖^2 := by
      push_cast; apply min_le_of_right_le
      --> ⊢ ↑(DD A 0 (i 0)) + ↑(DD A 1 (i 1)) + ↑(DD A 2 (i 2)) ≤ 6400 * ‖x - RR A‖ ^ 2
      rw [nsq,mul_sum,Fin.sum_univ_three]
      --> ⊢ … ≤ 6400 * (x - RR A).ofLp 0 ^ 2 + 6400 * (x - RR A).ofLp 1 ^ 2 + 6400 * (x - RR A).ofLp 2 ^ 2
      exact add_le_add (add_le_add (D 0 A hA) (D 1 A hA)) (D 2 A hA)
    have w := q (min 400000 (DD A 0 (i 0)+DD A 1 (i 1)+DD A 2 (i 2))) (by omega)
    --> w : JQ (min 400000 (DD A 0 (i 0) + DD A 1 (i 1) + DD A 2 (i 2))) ≤ 1600 ∧ (JQ (min 400000 (DD A 0 (i 0) + DD A 1 (i 1) + DD A 2 (i 2))) = 0 ∨ rr (32 * JQ (min 400000 (DD A 0 (i 0) + DD A 1 (i 1) + DD A 2 (i 2)))) ^ 2 * 6400 ≤ ↑(min 400000 (DD A 0 (i 0) + DD A 1 (i 1) + DD A 2 (i 2))))
    generalize min 400000 (DD A 0 (i 0)+DD A 1 (i 1)+DD A 2 (i 2))=Q at *
    --> Q : ℕ;  z : ↑Q ≤ 6400 * ‖x - RR A‖ ^ 2;  w : JQ Q ≤ 1600 ∧ (JQ Q = 0 ∨ rr (32 * JQ Q) ^ 2 * 6400 ≤ ↑Q)
    --> ⊢ JQ Q < ix ‖x - RR A‖ / 32 + 1
    obtain ⟨u,w|w⟩ := w
    --> u : JQ Q ≤ 1600;  w : JQ Q = 0
    · omega
    --> u : JQ Q ≤ 1600;  w : rr (32 * JQ Q) ^ 2 * 6400 ≤ ↑Q
    have := (ixle (j:=32*JQ Q) (norm_nonneg (x-RR A)) (by omega)).2 ((sq_le_sq₀ (rr0 _) (norm_nonneg _)).1 (by linarith only [w,z]))
    --> this : 32 * JQ Q ≤ ix ‖x - RR A‖
    omega)
  --> M : ∀ A ∈ range 13, ti A (ix ‖x - RR A‖ / 32) ≤ ti A (JJ A (i 0) (i 1) (i 2)) ∧ oi A (ix ‖x - RR A‖ / 32) ≤ oi A (JJ A (i 0) (i 1) (i 2))
  constructor
  --> ⊢ ∑ A ∈ range 13, th A (ix ‖x - RR A‖) ≤ 0.4998
  · have := (Nat.cast_le (α:=ℝ)).2 ((sum_le_sum fun A h=>(M A h).1).trans a)
    --> this : ↑(∑ i ∈ range 13, ti i (ix ‖x - RR i‖ / 32)) ≤ ↑999600
    push_cast at this; simp only [th,←sum_div]; /-> this : ∑ x_1 ∈ range 13, ↑(ti x_1 (ix ‖x - RR x_1‖ / 32)) ≤ 999600  ⊢ (∑ i ∈ range 13, ↑(ti i (ix ‖x - RR i‖ / 32))) / 2000000 ≤ 0.4998 -/ linarith only [this]
  --> ⊢ ∀ k < 30, ∑ A ∈ range 13, chi A k (ix ‖x - RR A‖ / 32) ^ 2 ≤ 1
  · intro k hk
    --> k : ℕ;  hk : k < 30
    have := (Nat.cast_le (α:=ℝ)).2 ((sum_le_sum fun A h=>(M A h).2).trans b)
    --> this : ↑(∑ i ∈ range 13, oi i (ix ‖x - RR i‖ / 32)) ≤ ↑1000000
    refine (sum_le_sum fun A h=>(c A (mem_range.1 h) k hk _ (n A)).2).trans ?_
    --> ⊢ ∑ i ∈ range 13, ↑(oi i (ix ‖x - RR i‖ / 32)) / 1000000 ≤ 1
    push_cast at this; rw [←sum_div]; /-> this : ∑ x_1 ∈ range 13, ↑(oi x_1 (ix ‖x - RR x_1‖ / 32)) ≤ 1000000  ⊢ (∑ i ∈ range 13, ↑(oi i (ix ‖x - RR i‖ / 32))) / 1000000 ≤ 1 -/ linarith only [this]
def ph (k A:ℕ) (x:Space) := (∑ m∈range 8,sg k A m*ov (2*tk k) (bg k m) (‖x-RR A‖^2))/cf (4*tk k)
lemma ons (H:Facts) {k} (hk:k<30) (x:Cf) (c:Fin 44→ℝ) (s:Finset ℕ) :
    2*∑ i,∑ A∈s,c i*ph k A (x i)-∑ A∈s,∑ B∈s,Dm k A B≤ ∑ i,∑ j,c i*c j*ga (tk k) (x j) (x i) := by
  have t := (H.1 k hk).2.2
  --> t : 0 < tk k
  have b := H.2.2.2.2.2.2.2.1 k hk
  --> b : ∀ m < 8, 0 < bg k m
  have p : 0<cf (4*tk k) := cfp (by linarith)
  have t2 : 0<2*tk k := by linarith
  let f := fun y=>∑ i,c i*ga (2*tk k) (x i) y
  let g := fun y=>∑ A∈s,∑ m∈range 8,sg k A m*ga (bg k m) (RR A) y
  have A : HI (fun y=>f y*f y) (cf (4*tk k)*∑ i,∑ j,c i*c j*ga (tk k) (x j) (x i)) := by
    refine (HI.sum univ fun i _=>HI.sum univ fun j _=>(ga2 (add_pos t2 t2) (x i) (x j)).mul (c i*c j)).to (fun y=>?_) ?_
    --> y : Space  ⊢ ∑ i, ∑ i_1, c i * c i_1 * (ga (2 * tk k) (x i) y * ga (2 * tk k) (x i_1) y) = f y * f y
    · simp only [f,sum_mul_sum]; sc; /-> x✝³ : Fin 44;  x✝² : x✝³ ∈ univ;  x✝¹ : Fin 44;  x✝ : x✝¹ ∈ univ  ⊢ c x✝³ * c x✝¹ * (ga (2 * tk k) (x x✝³) y * ga (2 * tk k) (x x✝¹) y) = c x✝³ * ga (2 * tk k) (x x✝³) y * (c x✝¹ * ga (2 * tk k) (x x✝¹) y) -/ ring
    --> ⊢ ∑ i, ∑ i_1, c i * c i_1 * ov (2 * tk k) (2 * tk k) (‖x i - x i_1‖ ^ 2) = cf (4 * tk k) * …
    · simp only [mul_sum]; sc
      --> x✝³ : Fin 44;  x✝² : x✝³ ∈ univ;  x✝¹ : Fin 44;  x✝ : x✝¹ ∈ univ
      --> ⊢ c x✝³ * c x✝¹ * ov (2 * tk k) (2 * tk k) (‖x x✝³ - x x✝¹‖ ^ 2) = cf (4 * tk k) * (c x✝³ * c x✝¹ * ga (tk k) (x x✝¹) (x x✝³))
      rw [ov,ga,show 2*tk k*(2*tk k)/(2*tk k+2*tk k)=tk k by field_simp; ring,show 2*tk k+2*tk k=4*tk k by ring]; /-> ⊢ c x✝³ * c x✝¹ * (cf (4 * tk k) * Real.exp (-tk k * ‖x x✝³ - x x✝¹‖ ^ 2)) = cf (4 * tk k) * (c x✝³ * c x✝¹ * Real.exp (-tk k * ‖x x✝³ - x x✝¹‖ ^ 2)) -/ ring
  have B : HI (fun y=>f y*g y) (cf (4*tk k)*∑ i,∑ A∈s,c i*ph k A (x i)) := by
    refine (HI.sum univ fun i _=>HI.sum s fun A _=>HI.rg 8 fun m h=>(ga2 (add_pos t2 (b m h)) (x i) (RR A)).mul (c i*sg k A m)).to (fun y=>?_) ?_
    --> y : Space
    --> ⊢ ∑ i, ∑ i_1 ∈ s, ∑ i_2 ∈ range 8, c i * sg k i_1 i_2 * (ga (2 * tk k) (x i) y * ga (bg k i_2) (RR i_1) y) = f y * g y
    · simp only [f,sum_mul]; simp only [g,mul_sum]; sc; /-> x✝⁵ : Fin 44;  x✝⁴ : x✝⁵ ∈ univ;  x✝² : x✝³ ∈ s;  x✝ : x✝¹ ∈ range 8  ⊢ c x✝⁵ * sg k x✝³ x✝¹ * (ga (2 * tk k) (x x✝⁵) y * ga (bg k x✝¹) (RR x✝³) y) = c x✝⁵ * ga (2 * tk k) (x x✝⁵) y * (sg k x✝³ x✝¹ * ga (bg k x✝¹) (RR x✝³) y) -/ ring
    --> ⊢ ∑ i, ∑ i_1 ∈ s, ∑ i_2 ∈ range 8, c i * sg k i_1 i_2 * ov (2 * tk k) (bg k i_2) (‖x i - RR i_1‖ ^ 2) = cf (4 * tk k) * ∑ i, ∑ A ∈ s, c i * ph k A (x i)
    · simp only [ph,sum_div,mul_sum]; sc; generalize cf (4*tk k)=z at p; /-> x✝⁵ : Fin 44;  x✝⁴ : x✝⁵ ∈ univ;  x✝² : x✝³ ∈ s;  x✝ : x✝¹ ∈ range 8;  z : ℝ;  p : 0 < z  ⊢ c x✝⁵ * sg k x✝³ x✝¹ * ov (2 * tk k) (bg k x✝¹) (‖x x✝⁵ - RR x✝³‖ ^ 2) = z * (c x✝⁵ * (sg k x✝³ x✝¹ * ov (2 * tk k) (bg k x✝¹) (‖x x✝⁵ - RR x✝³‖ ^ 2) / z)) -/ field_simp
  have C : HI (fun y=>g y*g y) (cf (4*tk k)*∑ A∈s,∑ B∈s,Dm k A B) := by
    refine (HI.sum s fun A _=>HI.sum s fun B _=>HI.rg 8 fun m h=>HI.rg 8 fun n q=>(ga2 (add_pos (b m h) (b n q)) (RR A) (RR B)).mul (sg k A m*sg k B n)).to (fun y=>?_) ?_
    --> y : Space
    --> ⊢ ∑ i ∈ s, ∑ i_1 ∈ s, ∑ i_2 ∈ range 8, ∑ i_3 ∈ range 8, sg k i i_2 * sg k i_1 i_3 * (ga (bg k i_2) (RR i) y * ga (bg k i_3) (RR i_1) y) = g y * g y
    · simp only [g,sum_mul_sum]; sc; /-> x✝⁶ : x✝⁷ ∈ s;  x✝⁴ : x✝⁵ ∈ s;  x✝² : x✝³ ∈ range 8;  x✝ : x✝¹ ∈ range 8  ⊢ sg k x✝⁷ x✝³ * sg k x✝⁵ x✝¹ * (ga (bg k x✝³) (RR x✝⁷) y * ga (bg k x✝¹) (RR x✝⁵) y) = sg k x✝⁷ x✝³ * ga (bg k x✝³) (RR x✝⁷) y * (sg k x✝⁵ x✝¹ * ga (bg k x✝¹) (RR x✝⁵) y) -/ ring
    --> ⊢ ∑ i ∈ s, ∑ i_1 ∈ s, ∑ i_2 ∈ range 8, ∑ i_3 ∈ range 8, sg k i i_2 * sg k i_1 i_3 * ov (bg k i_2) (bg k i_3) (‖RR i - RR i_1‖ ^ 2) = cf (4 * tk k) * ∑ A ∈ s, ∑ B ∈ s, Dm k A B
    · simp only [Dm,dNe,sum_div,mul_sum]; sc; generalize cf (4*tk k)=z at p; /-> x✝⁶ : x✝⁷ ∈ s;  x✝⁴ : x✝⁵ ∈ s;  x✝² : x✝³ ∈ range 8;  x✝ : x✝¹ ∈ range 8;  z : ℝ;  p : 0 < z  ⊢ sg k x✝⁷ x✝³ * sg k x✝⁵ x✝¹ * ov (bg k x✝³) (bg k x✝¹) (‖RR x✝⁷ - RR x✝⁵‖ ^ 2) = z * (sg k x✝⁷ x✝³ * sg k x✝⁵ x✝¹ * ov (bg k x✝³) (bg k x✝¹) (‖RR x✝⁷ - RR x✝⁵‖ ^ 2) / z) -/ field_simp
  have := le_of_le_of_eq (integral_nonneg fun y=>by change (0:ℝ)≤ _; nlinarith only [sq_nonneg (f y-g y)]) ((A.add (B.mul (-2))).add C).2
  --> this : 0 ≤ cf (4 * tk k) * ∑ i, ∑ j, c i * c j * ga (tk k) (x j) (x i) + -2 * (cf (4 * tk k) * ∑ i, ∑ A ∈ s, c i * ph k A (x i)) + cf (4 * tk k) * ∑ A ∈ s, ∑ B ∈ s, Dm k A B
  apply le_of_mul_le_mul_left _ p; /-> ⊢ cf (4 * tk k) * (… - ∑ A ∈ s, ∑ B ∈ s, Dm k A B) ≤ cf (4 * tk k) * … -/ linarith only [this]
def ch (k A:ℕ) (x:Space) := chi A k (ix ‖x-RR A‖/32)
def ww (k A:ℕ) (x:Space) := (cg k+cl k*ch k A x)*ph k A x-cl k*ch k A x^2/2
lemma rep (H:Facts) (x:Cf) : ∑ i,∑ A∈range 13,∑ k∈range 30,ww k A (x i)-ED/2≤ ∑ i,∑ j∈Iio i,vlo ‖x i-x j‖ := by
  simp only [vlo,sum_comm (t:=range 30)]
  --> ⊢ ∑ y ∈ range 30, ∑ x_1, ∑ x_2 ∈ range 13, ww y x_2 (x x_1) - ED / 2 ≤ ∑ y ∈ range 30, ∑ x_1, ∑ x_2 < x_1, (cg y + cl y) * Real.exp (-tk y * ‖x x_1 - x x_2‖ ^ 2)
  rw [ED,sum_div,←sum_sub_distrib]; refine sum_le_sum fun k hk=>?_
  --> k : ℕ;  hk : k ∈ range 30
  --> ⊢ ∑ x_1, ∑ x_2 ∈ range 13, ww k x_2 (x x_1) - (cg k * (44 + ∑ A ∈ range 13, ∑ B ∈ range 13, Dm k A B) + cl k * ∑ A ∈ range 13, Dm k A A) / 2 ≤ ∑ x_1, ∑ x_2 < x_1, (cg k + cl k) * Real.exp (-tk k * ‖x x_1 - x x_2‖ ^ 2)
  rw [mem_range] at hk
  --> hk : k < 30
  have a := ons H hk x (fun _=>1) (range 13)
  --> a : 2 * ∑ i, ∑ A ∈ range 13, 1 * ph k A (x i) - ∑ A ∈ range 13, ∑ B ∈ range 13, Dm k A B ≤ ∑ i, ∑ j, 1 * 1 * ga (tk k) (x j) (x i)
  have b := sum_le_sum fun A (_:A∈range 13)=>ons H hk x (fun i=>ch k A (x i)) {A}
  --> b : ∑ i ∈ range 13, (2 * ∑ i_1, ∑ A ∈ {i}, ch k i (x i_1) * ph k A (x i_1) - ∑ A ∈ {i}, ∑ B ∈ {i}, Dm k A B) ≤ ∑ i ∈ range 13, ∑ i_1, ∑ j, ch k i (x i_1) * ch k i (x j) * ga (tk k) (x j) (x i_1)
  have c : ∑ A∈range 13,∑ i,∑ j,ch k A (x i)*ch k A (x j)*ga (tk k) (x j) (x i)≤ ∑ i,∑ j,ga (tk k) (x j) (x i)-44+∑ i,∑ A∈range 13,ch k A (x i)^2 := by
    let F := fun i j=>(1-∑ A∈range 13,ch k A (x i)*ch k A (x j))*ga (tk k) (x j) (x i)
    have n (i j) : 0≤ F i j := by
      refine mul_nonneg ?_ (Real.exp_nonneg _)
      --> ⊢ 0 ≤ 1 - ∑ A ∈ range 13, ch k A (x i) * ch k A (x j)
      have := sum_le_sum fun A (_:A∈range 13)=>two_mul_le_add_sq (ch k A (x i)) (ch k A (x j))
      --> this : ∑ i_1 ∈ range 13, 2 * ch k i_1 (x i) * ch k i_1 (x j) ≤ ∑ i_1 ∈ range 13, (ch k i_1 (x i) ^ 2 + ch k i_1 (x j) ^ 2)
      simp only [sum_add_distrib,mul_assoc,←mul_sum,ch] at this ⊢
      --> this : 2 * ∑ i_1 ∈ range 13, chi i_1 k (ix ‖x i - RR i_1‖ / 32) * chi i_1 k (ix ‖x j - RR i_1‖ / 32) ≤ ∑ x_1 ∈ range 13, chi x_1 k (ix ‖x i - RR x_1‖ / 32) ^ 2 + ∑ x_1 ∈ range 13, chi x_1 k (ix ‖x j - RR x_1‖ / 32) ^ 2
      --> ⊢ 0 ≤ 1 - ∑ A ∈ range 13, chi A k (ix ‖x i - RR A‖ / 32) * chi A k (ix ‖x j - RR A‖ / 32)
      linarith only [this,(part H (x i)).2 k hk,(part H (x j)).2 k hk]
    have := sum_le_sum fun i (h:i∈univ)=>single_le_sum (fun j _=>n i j) h
    --> this : ∑ i, F i i ≤ ∑ i, ∑ x, F i x
    have e (y) : ga (tk k) y y=1 := by simp [ga]
    simp [F,e,sub_mul,sum_mul] at this
    --> this : 44 ≤ ∑ x_1, ∑ x_2, ga (tk k) (x x_2) (x x_1) - ∑ x_1, ∑ x_2, ∑ i ∈ range 13, ch k i (x x_1) * ch k i (x x_2) * ga (tk k) (x x_2) (x x_1) + ∑ x_1, ∑ x_2 ∈ range 13, ch k x_2 (x x_1) * ch k x_2 (x x_1)
    simp only [sum_comm (s:=range 13) (t:=(univ:Finset (Fin 44))),sq]; /-> ⊢ ∑ x_1, ∑ y, ∑ x_2 ∈ range 13, ch k x_2 (x x_1) * ch k x_2 (x y) * ga (tk k) (x y) (x x_1) ≤ … + ∑ x_1, ∑ x_2 ∈ range 13, ch k x_2 (x x_1) * ch k x_2 (x x_1) -/ linarith only [this]
  replace b := b.trans c
  --> b : … ≤ ∑ i, ∑ j, ga (tk k) (x j) (x i) - 44 + ∑ i, ∑ A ∈ range 13, ch k A (x i) ^ 2
  have t := tri (fun i j=>ga (tk k) (x j) (x i)) (fun i j=>by simp only [ga,norm_sub_rev])
  --> t : ∑ i, ∑ j, ga (tk k) (x j) (x i) = 2 * ∑ i, ∑ j < i, ga (tk k) (x j) (x i) + ∑ i, ga (tk k) (x i) (x i)
  rw [show ∑ i,ga (tk k) (x i) (x i)=44 by simp [ga]] at t
  --> t : ∑ i, ∑ j, ga (tk k) (x j) (x i) = 2 * ∑ i, ∑ j < i, ga (tk k) (x j) (x i) + 44
  simp only [one_mul,sum_singleton,sum_sub_distrib,←mul_sum,t] at a b
  --> a : 2 * ∑ x_1, ∑ x_2 ∈ range 13, ph k x_2 (x x_1) - … ≤ 2 * ∑ i, ∑ j < i, ga (tk k) (x j) (x i) + 44
  --> b : 2 * ∑ i ∈ range 13, ∑ x_1, ch k i (x x_1) * ph k i (x x_1) - ∑ x ∈ range 13, Dm k x x ≤ 2 * ∑ i, ∑ j < i, ga (tk k) (x j) (x i) + 44 - 44 + …
  rw [sum_comm] at b
  --> b : 2 * ∑ y, ∑ x_1 ∈ range 13, ch k x_1 (x y) * ph k x_1 (x y) - ∑ x ∈ range 13, Dm k x x ≤ …
  simp only [ga] at a b
  --> a : … ≤ 2 * ∑ i, ∑ j < i, Real.exp (-tk k * ‖x i - x j‖ ^ 2) + 44
  --> b : … ≤ 2 * ∑ i, ∑ j < i, Real.exp (-tk k * ‖x i - x j‖ ^ 2) + 44 - 44 + …
  simp only [←mul_sum]
  --> ⊢ … ≤ (cg k + cl k) * ∑ i, ∑ i_1 < i, Real.exp (-tk k * ‖x i - x i_1‖ ^ 2)
  simp only [ww,add_mul,mul_assoc,sum_add_distrib,sum_sub_distrib,←sum_div,←mul_sum]
  --> ⊢ cg k * ∑ i, ∑ i_1 ∈ range 13, ph k i_1 (x i) + cl k * ∑ i, ∑ i_1 ∈ range 13, ch k i_1 (x i) * ph k i_1 (x i) - (cl k * ∑ i, ∑ i_1 ∈ range 13, ch k i_1 (x i) ^ 2) / 2 - … ≤ cg k * … + cl k * ∑ i, ∑ i_1 < i, Real.exp (-tk k * ‖x i - x i_1‖ ^ 2)
  linear_combination (mul_le_mul_of_nonneg_left a (H.1 k hk).1+mul_le_mul_of_nonneg_left b (H.1 k hk).2.1)/2
lemma VVle (H:Facts) {A} (hA:A<13) (x) (p:0<‖x-RR A‖) : VV A (ix ‖x-RR A‖)≤ lam A-Z A*yv ‖x-RR A‖+0.000001*(Z A*(1/‖x-RR A‖^2))+∑ k∈range 30,ww k A x := by
  simp only [VV,ww,ch,ph]
  --> ⊢ lam A - ↑(Z A) * wn (ix ‖x - RR A‖) + ∑ k ∈ range 30, ((cg k + cl k * chi A k (ix ‖x - RR A‖ / 32)) * phl A k (ix ‖x - RR A‖) - cl k * chi A k (ix ‖x - RR A‖ / 32) ^ 2 / 2) ≤ … + ∑ k ∈ range 30, ((cg k + cl k * chi A k (ix ‖x - RR A‖ / 32)) * ((∑ m ∈ range 8, sg k A m * ov (2 * tk k) (bg k m) (‖x - RR A‖ ^ 2)) / cf (4 * tk k)) - cl k * chi A k (ix ‖x - RR A‖ / 32) ^ 2 / 2)
  generalize ‖x-RR A‖=r at *
  --> r : ℝ;  p : 0 < r
  --> ⊢ lam A - ↑(Z A) * wn (ix r) + ∑ k ∈ range 30, ((cg k + cl k * chi A k (ix r / 32)) * phl A k (ix r) - cl k * chi A k (ix r / 32) ^ 2 / 2) ≤ lam A - ↑(Z A) * yv r + 1e-6 * (↑(Z A) * (1 / r ^ 2)) + ∑ k ∈ range 30, ((cg k + cl k * chi A k (ix r / 32)) * ((∑ m ∈ range 8, sg k A m * ov (2 * tk k) (bg k m) (r ^ 2)) / cf (4 * tk k)) - cl k * chi A k (ix r / 32) ^ 2 / 2)
  refine add_le_add ?_ (sum_le_sum fun k hk=>?_)
  --> ⊢ lam A - ↑(Z A) * wn (ix r) ≤ lam A - ↑(Z A) * yv r + 1e-6 * (↑(Z A) * (1 / r ^ 2))
  · suffices yv r≤ wn (ix r)+0.000001*(1/r^2) by linear_combination mul_le_mul_of_nonneg_left this (Z A).cast_nonneg
    unfold wn; split_ifs with h
    --> h : ix r = 0  ⊢ yv r ≤ -10000 + 1e-6 * (1 / r ^ 2)
    · have := ixu p.le (by omega)
      --> this : r < rr (ix r + 1)
      norm_num [h,rr] at this
      --> this : r < 1 / 64000000
      refine (yv1 p.le).trans ?_
      --> ⊢ 1 / r ≤ -10000 + 1e-6 * (1 / r ^ 2)
      field_simp; /-> ⊢ r ≤ -(r ^ 2 * 10000) + 1e-6 -/ nlinarith
    --> h : ¬ix r = 0  ⊢ yv r ≤ yv (rr (ix r)) + 1e-6 * (1 / r ^ 2)
    · exact le_add_of_le_of_nonneg (yva ((rr0 0).trans_lt (rrm (by omega))) (ixl p.le)) (by positivity)
  --> k : ℕ;  hk : k ∈ range 30
  --> ⊢ … - cl k * chi A k (ix r / 32) ^ 2 / 2 ≤ … - cl k * chi A k (ix r / 32) ^ 2 / 2
  rw [mem_range] at hk
  --> hk : k < 30
  obtain ⟨a,b,t⟩ := H.1 k hk
  --> a : 0 ≤ cg k;  b : 0 ≤ cl k;  t : 0 < tk k
  have c := (H.2.2.2.2.2.2.2.2.1 A hA k hk (ix r/32) (by have := ixn r; omega)).1
  --> c : 0 ≤ chi A k (ix r / 32)
  refine sub_le_sub_right (mul_le_mul_of_nonneg_left ?_ (by positivity)) _
  --> ⊢ phl A k (ix r) ≤ (∑ m ∈ range 8, sg k A m * ov (2 * tk k) (bg k m) (r ^ 2)) / cf (4 * tk k)
  rw [sum_div]; refine sum_le_sum fun m hm=>?_
  --> m : ℕ;  hm : m ∈ range 8
  --> ⊢ min (sg k A m * gt k m (ix r)) (sg k A m * if ix r < 51200 then gt k m (ix r + 1) else 0) ≤ … / cf (4 * tk k)
  have B := H.2.2.2.2.2.2.2.1 k hk m (mem_range.1 hm)
  --> B : 0 < bg k m
  have M {r s:ℝ} (h:0≤ r) (q:r≤ s) : ov (2*tk k) (bg k m) (s^2)/cf (4*tk k)≤ ov (2*tk k) (bg k m) (r^2)/cf (4*tk k) :=
    div_le_div_of_nonneg_right (mul_le_mul_of_nonneg_left (exa (by positivity) h q) (cfp (by positivity)).le) (cfp (by positivity)).le
  rw [mul_div_assoc]
  --> ⊢ … ≤ sg k A m * (ov (2 * tk k) (bg k m) (r ^ 2) / cf (4 * tk k))
  rcases le_total 0 (sg k A m) with q|q
  swap
  --> q : sg k A m ≤ 0
  · exact min_le_of_left_le (mul_le_mul_of_nonpos_left (M (rr0 _) (ixl p.le)) q)
  --> q : 0 ≤ sg k A m
  refine min_le_of_right_le (mul_le_mul_of_nonneg_left ?_ q)
  --> ⊢ (if ix r < 51200 then gt k m (ix r + 1) else 0) ≤ ov (2 * tk k) (bg k m) (r ^ 2) / cf (4 * tk k)
  split_ifs with h
  --> h : ix r < 51200  ⊢ gt k m (ix r + 1) ≤ ov (2 * tk k) (bg k m) (r ^ 2) / cf (4 * tk k)
  · exact M p.le (ixu p.le h).le
  --> h : ¬ix r < 51200  ⊢ 0 ≤ ov (2 * tk k) (bg k m) (r ^ 2) / cf (4 * tk k)
  · exact div_nonneg (mul_nonneg (cfp (by positivity)).le (Real.exp_pos _).le) (cfp (by positivity)).le
lemma lower (H:Facts) {ψ} (h:SS.IsState ψ) : LB≤ SS.energy ψ := by
  have e := ene h
  --> e : HI (den ψ) (SS.energy ψ)
  obtain ⟨h,s,P,N⟩ := h
  --> h : ContDiff ℝ (↑⊤) ψ;  s : HasCompactSupport ψ;  P : SS.Allowed ψ
  --> N : ∫ (x : Fin 44 → Space), ψ x ^ 2 = 1
  have a := IU.sum (range 13) fun A q=>atomN H (mem_range.1 q) (RR A) h s P N
  --> a : IU (fun x => ∑ i ∈ range 13, ∑ i_1, -(th i (ix ‖x i_1 - RR i‖) * Ki ψ i_1 x + VV i (ix ‖x i_1 - RR i‖) * ψ x ^ 2)) (∑ i ∈ range 13, 2 * CA i)
  have b := (IU.sum univ fun i _=>IU.sum (range 13) fun A _=>(hardyN h s i (RR A)).mul (Z A) (by positivity)).mul 0.000001 (by norm_num)
  --> b : IU (fun x => 1e-6 * ∑ i, ∑ i_1 ∈ range 13, ↑(Z i_1) * (1 / ‖x i - RR i_1‖ ^ 2 * ψ x ^ 2)) (1e-6 * ∑ i, ∑ i_1 ∈ range 13, ↑(Z i_1) * (4 * ∫ (x : Cf), Ki ψ i x))
  let C := EN-ED/2-44*∑ A∈range 13,lam A-0.001
  have c := (e.add ((HI.sum univ fun i _=>(⟨Kii h s i,rfl⟩:HI (Ki ψ i) (∫ x,Ki ψ i x))).mul (-0.0002))).add (HI.mul ⟨sqi h.continuous s,N⟩ (-C))
  --> c : HI (fun x => den ψ x + -2e-4 * ∑ i, Ki ψ i x + -C * ψ x ^ 2) ((SS.energy ψ + -2e-4 * ∑ i, ∫ (x : Cf), Ki ψ i x) + -C * 1)
  have T := ((a.add b).add ⟨c.1,c.2.le⟩).2
  --> T : ∫ (x : Cf), (fun x => ∑ i ∈ range 13, ∑ i_1, -(th i (ix ‖x i_1 - RR i‖) * Ki ψ i_1 x + VV i (ix ‖x i_1 - RR i‖) * ψ x ^ 2) + 1e-6 * ∑ i, ∑ i_1 ∈ range 13, ↑(Z i_1) * (1 / ‖x i - RR i_1‖ ^ 2 * ψ x ^ 2) + (den ψ x + -2e-4 * ∑ i, Ki ψ i x + -C * ψ x ^ 2)) x ≤ ∑ i ∈ range 13, 2 * CA i + 1e-6 * ∑ i, ∑ i_1 ∈ range 13, ↑(Z i_1) * (4 * ∫ (x : Cf), Ki ψ i x) + ((SS.energy ψ + -2e-4 * ∑ i, ∫ (x : Cf), Ki ψ i x) + -C * 1)
  refine (fun (z:(0:ℝ)≤ _)=>?_) (le_trans (integral_nonneg_of_ae ?_) T)
  --> z : 0 ≤ ∑ i ∈ range 13, 2 * CA i + 1e-6 * ∑ i, ∑ i_1 ∈ range 13, ↑(Z i_1) * (4 * ∫ (x : Cf), Ki ψ i x) + ((SS.energy ψ + -2e-4 * ∑ i, ∫ (x : Cf), Ki ψ i x) + -C * 1)
  · have : 0≤ ∑ i,∫ x,Ki ψ i x := by unfold Ki; /-> ⊢ 0 ≤ ∑ i, ∫ (x : Cf), ∑ k, (fderiv ℝ ψ x) (dv i k) ^ 2 -/ positivity
    simp only [←sum_mul,Zs] at z
    --> z : 0 ≤ ∑ i ∈ range 13, 2 * CA i + 1e-6 * ∑ x, 44 * (4 * ∫ (x_1 : Cf), Ki ψ x x_1) + …
    simp only [←mul_sum,C] at z
    --> z : 0 ≤ 2 * ∑ i ∈ range 13, CA i + 1e-6 * (44 * (4 * ∑ i, ∫ (x : Cf), Ki ψ i x)) + (… + -(EN - ED / 2 - 44 * ∑ A ∈ range 13, lam A - 1e-3) * 1)
    unfold LB; /-> ⊢ EN - ED / 2 - 44 * ∑ A ∈ range 13, lam A - 2 * ∑ A ∈ range 13, CA A - 1e-3 ≤ SS.energy ψ -/ linarith only [z,this]
  --> ⊢ 0 ≤ᵐ[volume] fun x => ∑ i ∈ range 13, ∑ i_1, -(th i (ix ‖x i_1 - RR i‖) * Ki ψ i_1 x + VV i (ix ‖x i_1 - RR i‖) * ψ x ^ 2) + 1e-6 * ∑ i, ∑ i_1 ∈ range 13, ↑(Z i_1) * (1 / ‖x i - RR i_1‖ ^ 2 * ψ x ^ 2) + (den ψ x + -2e-4 * ∑ i, Ki ψ i x + -C * ψ x ^ 2)
  filter_upwards [aeg] with x hx
  --> x : Cf;  hx : (∀ (i j : Fin 44), i ≠ j → 0 < ‖x i - x j‖) ∧ ∀ (i : Fin 44) (A : ℕ), 0 < ‖x i - RR A‖
  --> ⊢ 0 x ≤ ∑ i ∈ range 13, ∑ i_1, -(th i (ix ‖x i_1 - RR i‖) * Ki ψ i_1 x + VV i (ix ‖x i_1 - RR i‖) * ψ x ^ 2) + 1e-6 * ∑ i, ∑ i_1 ∈ range 13, ↑(Z i_1) * (1 / ‖x i - RR i_1‖ ^ 2 * ψ x ^ 2) + (den ψ x + -2e-4 * ∑ i, Ki ψ i x + -C * ψ x ^ 2)
  have k := sum_le_sum fun i (_:i∈univ)=>mul_le_mul_of_nonneg_right (part H (x i)).1 (show 0≤ Ki ψ i x by unfold Ki; /-> ⊢ 0 ≤ ∑ k, (fderiv ℝ ψ x) (dv i k) ^ 2 -/ positivity)
  --> k : ∑ i, (∑ A ∈ range 13, th A (ix ‖x i - RR A‖)) * Ki ψ i x ≤ ∑ i, 0.4998 * Ki ψ i x
  have v := sum_le_sum fun i (_:i∈univ)=>sum_le_sum fun A q=>VVle H (mem_range.1 q) (x i) (hx.2 i A)
  --> v : ∑ i, ∑ i_1 ∈ range 13, VV i_1 (ix ‖x i - RR i_1‖) ≤ ∑ i, ∑ i_1 ∈ range 13, (lam i_1 - ↑(Z i_1) * yv ‖x i - RR i_1‖ + 1e-6 * (↑(Z i_1) * (1 / ‖x i - RR i_1‖ ^ 2)) + ∑ k ∈ range 30, ww k i_1 (x i))
  have w := sum_le_sum fun i (_:i∈univ)=>sum_le_sum fun j (q:j∈Iio i)=>(sand H (hx.1 i j (mem_Iio.1 q).ne')).1
  --> w : ∑ i, ∑ i_1 < i, vlo ‖x i - x i_1‖ ≤ ∑ i, ∑ i_1 < i, (yv ‖x i - x i_1‖ + 1e-6)
  have n : ∑ i:Fin 44,(i.val:ℝ)=946 := by norm_cast
  simp only [sum_add_distrib,sum_sub_distrib,sum_const,card_univ,Fintype.card_fin,Fin.card_Iio,nsmul_eq_mul,←mul_sum,←sum_mul,n] at v w
  --> v : … ≤ ↑44 * ∑ x ∈ range 13, lam x - ∑ x_1, ∑ x_2 ∈ range 13, ↑(Z x_2) * yv ‖x x_1 - RR x_2‖ + 1e-6 * ∑ i, ∑ i_1 ∈ range 13, ↑(Z i_1) * (1 / ‖x i - RR i_1‖ ^ 2) + ∑ x_1, ∑ x_2 ∈ range 13, ∑ k ∈ range 30, ww k x_2 (x x_1)
  --> w : ∑ i, ∑ i_1 < i, vlo ‖x i - x i_1‖ ≤ ∑ x_1, ∑ x_2 < x_1, yv ‖x x_1 - x x_2‖ + 946 * 1e-6
  rw [←mul_sum] at k; simp only [sum_mul] at k
  --> k : ∑ x_1, ∑ i ∈ range 13, th i (ix ‖x x_1 - RR i‖) * Ki ψ x_1 x ≤ 0.4998 * ∑ i, Ki ψ i x
  have as (i A) : (Z A:ℝ)*(1/‖x i-RR A‖^2*ψ x^2)=Z A*(1/‖x i-RR A‖^2)*ψ x^2 := by ring
  rw [sum_comm (s:=range 13)]
  --> ⊢ 0 x ≤ ∑ y, ∑ x_1 ∈ range 13, -(th x_1 (ix ‖x y - RR x_1‖) * Ki ψ y x + VV x_1 (ix ‖x y - RR x_1‖) * ψ x ^ 2) + … + …
  simp only [Pi.zero_apply,den,pote,as,sum_neg_distrib,sum_add_distrib,sum_sub_distrib,←sum_mul _ _ (ψ x^2),C]
  push_cast at v
  --> v : … ≤ 44 * ∑ x ∈ range 13, lam x - … + … + …  ⊢ (long)
  linear_combination k+ψ x^2*(v+w+rep H x)+(27/500000)*sq_nonneg (ψ x)
def QQ (W ψ:Cf→ℝ) (x) := 0.50004*∑ i,Ki ψ i x+W x*ψ x^2
def Wb (x:Cf) := EN+0.002+∑ i,∑ j∈Iio i,vhi ‖x i-x j‖-∑ i,∑ A∈range 13,Z A*vlo ‖x i-RR A‖
lemma upp (H:Facts) {ψ} (h:SS.IsState ψ) (B:BM Wb) : SS.energy ψ≤ ∫ x,QQ Wb ψ x := by
  have e := ene h
  --> e : HI (den ψ) (SS.energy ψ)
  obtain ⟨h,s,P,N⟩ := h
  --> h : ContDiff ℝ (↑⊤) ψ;  s : HasCompactSupport ψ;  P : SS.Allowed ψ
  --> N : ∫ (x : Fin 44 → Space), ψ x ^ 2 = 1
  have I : Integrable (QQ Wb ψ) := ((integrable_finset_sum _ fun i _=>Kii h s i).const_mul _).add (B.int (sqi h.continuous s))
  have b := (IU.sum univ fun i _=>(IU.sum (range 13) fun A _=>(hardyN h s i (RR A)).mul (Z A) (by positivity)).add (IU.sum (Iio i) fun j _=>hardyE h s i j)).mul 0.0000001 (by norm_num)
  --> b : IU (fun x => 1e-7 * ∑ i, (∑ i_1 ∈ range 13, ↑(Z i_1) * (1 / ‖x i - RR i_1‖ ^ 2 * ψ x ^ 2) + ∑ i_1 < i, 1 / ‖x i - x i_1‖ ^ 2 * ψ x ^ 2)) (1e-7 * ∑ i, (∑ i_1 ∈ range 13, ↑(Z i_1) * (4 * ∫ (x : Cf), Ki ψ i x) + ∑ i_1 < i, 4 * ∫ (x : Cf), Ki ψ i x))
  have c := HI.add ⟨I,rfl⟩ ((HI.sum univ fun i _=>(⟨Kii h s i,rfl⟩:HI (Ki ψ i) (∫ x,Ki ψ i x))).mul (-0.00004))
  --> c : HI (fun x => QQ Wb ψ x + -4e-5 * ∑ i, Ki ψ i x) ((∫ (x : Cf), QQ Wb ψ x) + -4e-5 * ∑ i, ∫ (x : Cf), Ki ψ i x)
  have T := b.add ⟨c.1,c.2.le⟩
  --> T : IU (fun x => 1e-7 * ∑ i, (∑ i_1 ∈ range 13, ↑(Z i_1) * (1 / ‖x i - RR i_1‖ ^ 2 * ψ x ^ 2) + ∑ i_1 < i, 1 / ‖x i - x i_1‖ ^ 2 * ψ x ^ 2) + (QQ Wb ψ x + -4e-5 * ∑ i, Ki ψ i x)) (1e-7 * ∑ i, (∑ i_1 ∈ range 13, ↑(Z i_1) * (4 * ∫ (x : Cf), Ki ψ i x) + ∑ i_1 < i, 4 * ∫ (x : Cf), Ki ψ i x) + ((∫ (x : Cf), QQ Wb ψ x) + -4e-5 * ∑ i, ∫ (x : Cf), Ki ψ i x))
  rw [←e.2]; refine ((integral_mono_ae e.1 T.1 ?_).trans T.2).trans ?_
  --> ⊢ den ψ ≤ᵐ[volume] fun x => 1e-7 * ∑ i, (∑ i_1 ∈ range 13, ↑(Z i_1) * (1 / ‖x i - RR i_1‖ ^ 2 * ψ x ^ 2) + ∑ i_1 < i, 1 / ‖x i - x i_1‖ ^ 2 * ψ x ^ 2) + (QQ Wb ψ x + -4e-5 * ∑ i, Ki ψ i x)
  · filter_upwards [aeg] with x hx
    --> x : Cf;  hx : (∀ (i j : Fin 44), i ≠ j → 0 < ‖x i - x j‖) ∧ ∀ (i : Fin 44) (A : ℕ), 0 < ‖x i - RR A‖
    --> ⊢ den ψ x ≤ …
    have v := sum_le_sum fun i (_:i∈univ)=>sum_le_sum fun A (_:A∈range 13)=>mul_le_mul_of_nonneg_left (sand H (hx.2 i A)).1 (Z A).cast_nonneg
    --> v : ∑ i, ∑ i_1 ∈ range 13, ↑(Z i_1) * vlo ‖x i - RR i_1‖ ≤ ∑ i, ∑ i_1 ∈ range 13, ↑(Z i_1) * (yv ‖x i - RR i_1‖ + 1e-6)
    have w := sum_le_sum fun i (_:i∈univ)=>sum_le_sum fun j (q:j∈Iio i)=>(sand H (hx.1 i j (mem_Iio.1 q).ne')).2
    --> w : ∑ i, ∑ i_1 < i, yv ‖x i - x i_1‖ ≤ ∑ i, ∑ i_1 < i, (vhi ‖x i - x i_1‖ + 1e-7 / ‖x i - x i_1‖ ^ 2)
    simp only [mul_add,sum_add_distrib,←sum_mul,Zs,sum_const,card_univ,Fintype.card_fin,nsmul_eq_mul] at v
    --> v : … ≤ ∑ x_1, ∑ x_2 ∈ range 13, ↑(Z x_2) * yv ‖x x_1 - RR x_2‖ + ↑44 * 44 * 1e-6
    simp only [div_eq_mul_inv,sum_add_distrib,←mul_sum] at w
    --> w : ∑ i, ∑ i_1 < i, yv ‖x i - x i_1‖ ≤ ∑ x_1, ∑ x_2 < x_1, vhi ‖x x_1 - x x_2‖ + 1e-7 * ∑ i, ∑ i_1 < i, (‖x i - x i_1‖ ^ 2)⁻¹
    simp only [den,QQ,Wb,pote,one_div,←mul_assoc,sum_add_distrib,sum_sub_distrib,←sum_mul]
    --> ⊢ (∑ i, Ki ψ i x) / 2 + (EN + (∑ x_1, ∑ j < x_1, yv ‖x x_1 - x j‖ - ∑ x_1, ∑ A ∈ range 13, ↑(Z A) * yv ‖x x_1 - RR A‖)) * ψ x ^ 2 ≤ 1e-7 * ((∑ i, ∑ i_1 ∈ range 13, ↑(Z i_1) * (‖x i - RR i_1‖ ^ 2)⁻¹) * ψ x ^ 2 + (∑ i, ∑ i_1 < i, (‖x i - x i_1‖ ^ 2)⁻¹) * ψ x ^ 2) + (0.50004 * ∑ i, Ki ψ i x + (EN + 2e-3 + ∑ i, ∑ j < i, vhi ‖x i - x j‖ - ∑ i, ∑ A ∈ range 13, ↑(Z A) * vlo ‖x i - RR A‖) * ψ x ^ 2 + -4e-5 * ∑ i, Ki ψ i x)
    push_cast at v
    --> v : … ≤ … + 44 * 44 * 1e-6
    have z : 0≤ ∑ i,∑ A∈range 13,(Z A:ℝ)*(‖x i-RR A‖^2)⁻¹ := by positivity
    linear_combination ψ x^2*(v+w+0.0000001*z)+0.000064*sq_nonneg (ψ x)
  --> ⊢ 1e-7 * ∑ i, (∑ i_1 ∈ range 13, ↑(Z i_1) * (4 * ∫ (x : Cf), Ki ψ i x) + ∑ i_1 < i, 4 * ∫ (x : Cf), Ki ψ i x) + ((∫ (x : Cf), QQ Wb ψ x) + -4e-5 * ∑ i, ∫ (x : Cf), Ki ψ i x) ≤ ∫ (x : Cf), QQ Wb ψ x
  · have := sum_le_sum fun i (_:i∈univ)=>show ∑ A∈range 13,Z A*(4*∫ x,Ki ψ i x)+∑ j∈Iio i,4*∫ x,Ki ψ i x≤ 400*∫ x,Ki ψ i x by
      rw [←sum_mul,Zs,sum_const,Fin.card_Iio,nsmul_eq_mul]
      --> ⊢ 44 * (4 * ∫ (x : Cf), Ki ψ i x) + ↑↑i * (4 * ∫ (x : Cf), Ki ψ i x) ≤ 400 * ∫ (x : Cf), Ki ψ i x
      have a : 0≤ ∫ x,Ki ψ i x := by unfold Ki; positivity
      have b : (i.val:ℝ)<44 := by exact_mod_cast i.2
      nlinarith only [a,b]
    --> this : ∑ i, (∑ A ∈ range 13, ↑(Z A) * (4 * ∫ (x : Cf), Ki ψ i x) + ∑ j < i, 4 * ∫ (x : Cf), Ki ψ i x) ≤ ∑ i, 400 * ∫ (x : Cf), Ki ψ i x
    rw [←mul_sum] at this; /-> this : … ≤ 400 * ∑ i, ∫ (x : Cf), Ki ψ i x -/ linarith only [this]
lemma cut (H:Facts) (B:BM Wb) {ψ:Cf→ℝ} (h:Smo ψ) (P:Pauli 22 ψ) {N E:ℝ} (hN:HI (fun x=>ψ x^2) N) (p:0<N) (K:∀ i,Integrable (Ki ψ i)) (hE:∫ x,QQ Wb ψ x=N*E) : quantity≤ E := by
  let b : ContDiffBump (0:Space) := ⟨1,2,one_pos,one_lt_two⟩
  let η := fun x:Cf=>∏ i,b (x i)
  have s : Smo η := contDiff_prod fun i _=>b.contDiff.comp (by fun_prop)
  have c : HasCompactSupport η := .intro (isCompact_univ_pi fun _=>b.hasCompactSupport) fun x hx=>by
    --> x : Cf;  hx : x ∉ Set.univ.pi fun x => tsupport ↑b  ⊢ η x = 0
    obtain ⟨i,hi⟩ := not_forall.1 (mt Set.mem_univ_pi.2 hx)
    --> i : Fin 44;  hi : x i ∉ tsupport ↑b
    exact prod_eq_zero (mem_univ i) (image_eq_zero_of_notMem_tsupport hi)
  have z : η 0=1 := prod_eq_one fun i _=>b.one_of_mem_closedBall (by simp [b])
  have sy (x:Cf) (σ:Equiv.Perm (Fin 44)) : η (x∘σ)=η x := Equiv.prod_comp σ fun i=>b (x i)
  clear_value η
  have c0 := s.continuous
  --> c0 : Continuous η
  have c1 := s.continuous_fderiv (by simp)
  --> c1 : Continuous (fderiv ℝ η)
  have c2 := h.continuous
  --> c2 : Continuous ψ
  have c3 := h.continuous_fderiv (by simp)
  --> c3 : Continuous (fderiv ℝ ψ)
  obtain ⟨C,hC⟩ := c0.bounded_above_of_compact_support c
  --> C : ℝ;  hC : ∀ (x : Cf), ‖η x‖ ≤ C
  obtain ⟨D,hD⟩ := c1.bounded_above_of_compact_support (c.fderiv ℝ)
  --> D : ℝ;  hD : ∀ (x : Cf), ‖fderiv ℝ η x‖ ≤ D
  have b0 (x) : η x^2≤ C^2 := by simpa using pow_le_pow_left₀ (norm_nonneg _) (hC x) 2
  let f := fun (t:ℝ) x=>η (Real.sin t•x)*ψ x
  have ss (t:ℝ) : Smo fun x=>η (t•x) := s.comp (contDiff_const_smul t)
  have fs (t) : Smo (f t) := (ss _).mul h
  have d (t x v) : fderiv ℝ (f t) x v=η (Real.sin t•x)*fderiv ℝ ψ x v+ψ x*(Real.sin t*fderiv ℝ η (Real.sin t•x) v) := by
    simp only [f]; rw [fderiv_fun_mul ((ss _).differentiable (by simp) x) (h.differentiable (by simp) x)]; /-> ⊢ (η (Real.sin t • x) • fderiv ℝ ψ x + ψ x • fderiv ℝ (fun x => η (Real.sin t • x)) x) v = … -/ simp [fderiv_comp_smul]
  have fb (t x) : f t x^2≤ C^2*ψ x^2 := by simp only [f,mul_pow]; /-> ⊢ η (Real.sin t • x) ^ 2 * ψ x ^ 2 ≤ C ^ 2 * ψ x ^ 2 -/ exact mul_le_mul_of_nonneg_right (b0 _) (sq_nonneg _)
  have kb (t i x) : Ki (f t) i x≤ 2*C^2*Ki ψ i x+∑ k,2*(D*‖dv i k‖)^2*ψ x^2 := by
    rw [Ki,Ki,mul_sum,←sum_add_distrib]; refine sum_le_sum fun k _=>?_
    --> k : Fin 3;  x✝ : k ∈ univ
    --> ⊢ (fderiv ℝ (f t) x) (dv i k) ^ 2 ≤ 2 * C ^ 2 * (fderiv ℝ ψ x) (dv i k) ^ 2 + 2 * (D * ‖dv i k‖) ^ 2 * ψ x ^ 2
    have : ‖Real.sin t*fderiv ℝ η (Real.sin t•x) (dv i k)‖≤ D*‖dv i k‖ := by
      rw [norm_mul]; /-> ⊢ ‖Real.sin t‖ * ‖(fderiv ℝ η (Real.sin t • x)) (dv i k)‖ ≤ D * ‖dv i k‖ -/ exact (mul_le_of_le_one_left (norm_nonneg _) (Real.abs_sin_le_one t)).trans (ContinuousLinearMap.le_of_opNorm_le _ (hD _) _)
    have := pow_le_pow_left₀ (norm_nonneg _) this 2
    --> this : ‖Real.sin t * (fderiv ℝ η (Real.sin t • x)) (dv i k)‖ ^ 2 ≤ (D * ‖dv i k‖) ^ 2
    rw [Real.norm_eq_abs,sq_abs] at this
    --> this : (Real.sin t * (fderiv ℝ η (Real.sin t • x)) (dv i k)) ^ 2 ≤ (D * ‖dv i k‖) ^ 2
    rw [d]; refine add_sq_le.trans ?_
    --> ⊢ 2 * ((η (Real.sin t • x) * (fderiv ℝ ψ x) (dv i k)) ^ 2 + (ψ x * (Real.sin t * (fderiv ℝ η (Real.sin t • x)) (dv i k))) ^ 2) ≤ …
    linear_combination 2*ψ x^2*this+2*fderiv ℝ ψ x (dv i k)^2*b0 (Real.sin t•x)
  have n : Continuous fun t=>∫ x,f t x^2 := continuous_of_dominated (fun t=>((fs t).continuous.pow 2).aestronglyMeasurable) (fun t=>.of_forall fun x=>by simpa using fb t x) (hN.1.const_mul (C^2)) (.of_forall fun x=>by simp only [f]; /-> x : Cf  ⊢ Continuous fun x_1 => (η (Real.sin x_1 • x) * ψ x) ^ 2 -/ fun_prop)
  have e : Continuous fun t=>∫ x,QQ Wb (f t) x := by
    obtain ⟨m,M,hM⟩ := B
    --> m : Measurable Wb;  M : ℝ;  hM : ∀ (x : Cf), |Wb x| ≤ M
    refine continuous_of_dominated (fun t=>Measurable.aestronglyMeasurable (by unfold QQ; simp only [Ki,f]; fun_prop)) (fun t=>.of_forall fun x=>?_) (((integrable_finset_sum univ fun i _=>((K i).const_mul (2*C^2)).fun_add (integrable_finset_sum univ fun k _=>hN.1.const_mul (2*(D*‖dv i k‖)^2))).const_mul 0.50004).fun_add ((hN.1.const_mul (C^2)).const_mul M)) (.of_forall fun x=>by simp only [QQ,Ki,d]; simp only [f]; /-> x : Cf  ⊢ Continuous fun x_1 => 0.50004 * ∑ i, ∑ x_2, (η (Real.sin x_1 • x) * (fderiv ℝ ψ x) (dv i x_2) + ψ x * (Real.sin x_1 * (fderiv ℝ η (Real.sin x_1 • x)) (dv i x_2))) ^ 2 + Wb x * (η (Real.sin x_1 • x) * ψ x) ^ 2 -/ fun_prop)
    --> t : ℝ;  x : Cf
    --> ⊢ ‖QQ Wb (f t) x‖ ≤ 0.50004 * ∑ i, (2 * C ^ 2 * Ki ψ i x + ∑ i_1, 2 * (D * ‖dv i i_1‖) ^ 2 * ψ x ^ 2) + M * (C ^ 2 * ψ x ^ 2)
    refine norm_add_le_of_le ?_ (norm_mul_le_of_le (hM x) (by simpa using fb t x))
    --> ⊢ ‖0.50004 * ∑ i, Ki (f t) i x‖ ≤ …
    rw [Real.norm_of_nonneg (by unfold Ki; positivity)]; gcongr with i; /-> i : Fin 44;  a✝ : i ∈ univ  ⊢ Ki (f t) i x ≤ 2 * C ^ 2 * Ki ψ i x + ∑ i_1, 2 * (D * ‖dv i i_1‖) ^ 2 * ψ x ^ 2 -/ exact kb t i x
  have f0 : f 0=ψ := by simp [f,z]
  have tn := (n.tendsto 0).mono_left (nhdsWithin_le_nhds (s:=Set.Ioi 0))
  --> tn : Filter.Tendsto (fun t => ∫ (x : Cf), f t x ^ 2) (nhdsWithin 0 (Set.Ioi 0)) (nhds (∫ (x : Cf), f 0 x ^ 2))
  have te := (e.tendsto 0).mono_left (nhdsWithin_le_nhds (s:=Set.Ioi 0))
  --> te : Filter.Tendsto (fun t => ∫ (x : Cf), QQ Wb (f t) x) (nhdsWithin 0 (Set.Ioi 0)) (nhds (∫ (x : Cf), QQ Wb (f 0) x))
  rw [f0,hN.2] at tn; rw [f0,hE] at te
  --> tn : Filter.Tendsto (fun t => ∫ (x : Cf), f t x ^ 2) (nhdsWithin 0 (Set.Ioi 0)) (nhds N)
  --> te : Filter.Tendsto (fun t => ∫ (x : Cf), QQ Wb (f t) x) (nhdsWithin 0 (Set.Ioi 0)) (nhds (N * E))
  rw [←inv_mul_cancel_left₀ p.ne' E]
  --> ⊢ quantity ≤ N⁻¹ * (N * E)
  refine ge_of_tendsto ((tn.inv₀ p.ne').mul te) ?_
  --> ⊢ ∀ᶠ (c : ℝ) in nhdsWithin 0 (Set.Ioi 0), quantity ≤ (∫ (x : Cf), f c x ^ 2)⁻¹ * ∫ (x : Cf), QQ Wb (f c) x
  filter_upwards [tn.eventually (lt_mem_nhds p),Ioo_mem_nhdsGT Real.pi_pos] with t q ht
  --> t : ℝ;  q : 0 < ∫ (x : Cf), f t x ^ 2;  ht : t ∈ Set.Ioo 0 Real.pi
  --> ⊢ quantity ≤ (∫ (x : Cf), f t x ^ 2)⁻¹ * ∫ (x : Cf), QQ Wb (f t) x
  obtain ⟨a,ha⟩ : ∃ a:ℝ,a^2=(∫ x,f t x^2)⁻¹ := ⟨_,Real.sq_sqrt (inv_pos.2 q).le⟩
  have S : SS.IsState fun x=>a*f t x := by
    refine ⟨contDiff_const.mul (fs t),((c.comp_smul (Real.sin_pos_of_mem_Ioo ht).ne').mul_right (f':=ψ)).mul_left,fun i j u v x=>?_,?_⟩
    --> i j : Fin 44;  u : i ≠ j;  v : ↑i < 22 ↔ ↑j < 22;  x : Fin 44 → Space
    --> ⊢ (fun x => a * f t x) (x ∘ ⇑(Equiv.swap i j)) = -(fun x => a * f t x) x
    · have : η (Real.sin t•(x∘Equiv.swap i j))=_ := sy (Real.sin t•x) (Equiv.swap i j)
      --> this : η (Real.sin t • x ∘ ⇑(Equiv.swap i j)) = η (Real.sin t • x)
      simp only [f,P i j u v,this]; /-> ⊢ a * (η (Real.sin t • x) * -ψ x) = -(a * (η (Real.sin t • x) * ψ x)) -/ ring
    --> ⊢ ∫ (x : Fin 44 → Space), (fun x => a * f t x) x ^ 2 = 1
    · simp only [mul_pow a,integral_const_mul,ha]; /-> ⊢ (∫ (x : Cf), f t x ^ 2)⁻¹ * ∫ (a : Fin 44 → Space), f t a ^ 2 = 1 -/ exact inv_mul_cancel₀ q.ne'
  have : quantity≤ SS.energy _ := csInf_le ⟨LB,by rintro _ ⟨g,hg,rfl⟩; exact lower H hg⟩ ⟨_,S,rfl⟩
  --> this : quantity ≤ SS.energy fun x => a * f t x
  refine (this.trans (upp H S B)).trans_eq ?_
  --> ⊢ ∫ (x : Cf), QQ Wb (fun x => a * f t x) x = (∫ (x : Cf), f t x ^ 2)⁻¹ * ∫ (x : Cf), QQ Wb (f t) x
  rw [←ha,←integral_const_mul]; congr 1; ext x
  --> x : Cf  ⊢ QQ Wb (fun x => a * f t x) x = a ^ 2 * QQ Wb (f t) x
  simp only [QQ,Ki,fderiv_const_mul ((fs t).differentiable (by simp) x),ContinuousLinearMap.smul_apply,smul_eq_mul,mul_pow a,←mul_sum]; /-> ⊢ 0.50004 * (a ^ 2 * ∑ i, ∑ i_1, (fderiv ℝ (f t) x) (dv i i_1) ^ 2) + Wb x * (a ^ 2 * f t x ^ 2) = a ^ 2 * (0.50004 * ∑ i, ∑ k, (fderiv ℝ (f t) x) (dv i k) ^ 2 + Wb x * f t x ^ 2) -/ ring
def Nice (f:Space→ℝ) := Smo f ∧ BM f ∧ Integrable f
def GG : Subgroup (Equiv.Perm (Fin 44)) where
  carrier := {σ | ∀ i,(σ i).val<22↔i.val<22}
  one_mem' _ := Iff.rfl
  mul_mem' a b i := (a _).trans (b i)
  inv_mem' {σ} a i := by simpa using (a (σ⁻¹ i)).symm
section
variable [Fintype GG]
def sn (σ:GG) : ℝ := (Equiv.Perm.sign σ.1:ℤ)
lemma snm (σ τ) : sn (σ*τ)=sn σ*sn τ := by simp [sn]
lemma sn2 (σ) : sn σ*sn σ=1 := by unfold sn; norm_cast; simp
@[simp] lemma sn1 : sn 1=1 := by simp [sn]
def sw (i j:Fin 44) (h:i.val<22↔j.val<22) : GG := ⟨Equiv.swap i j,fun k=>by rw [Equiv.swap_apply_def]; /-> ⊢ ↑(if k = i then j else if k = j then i else k) < 22 ↔ ↑k < 22 -/ grind⟩
lemma sns {i j} (n:i≠j) (h) : sn (sw i j h)= -1 := by simp [sn,sw,n]
def Sl (F:Fin 44→Fin 44→Space→ℝ) (x:Cf) := ∑ σ:GG,sn σ*∏ m,F m (σ.1 m) (x m)
lemma master (F:Fin 44→Fin 44→Space→ℝ) (w:Cf→ℝ) (v:GG→GG→ℝ) (h:∀ σ ρ:GG,HI (fun x=>w x*∏ m,F m (σ.1 m) (x m)*F m (σ.1 (ρ.1 m)) (x m)) (v σ ρ)) :
    HI (fun x=>w x*Sl F x^2) (∑ σ,∑ ρ,sn ρ*v σ ρ) := by
  refine (HI.sum univ fun σ _=>HI.sum univ fun ρ _=>(h σ ρ).mul (sn ρ)).to (fun x=>?_) rfl
  --> x : Cf
  --> ⊢ ∑ i, ∑ i_1, sn i_1 * (w x * ∏ m, F m (↑i m) (x m) * F m (↑i (↑i_1 m)) (x m)) = w x * Sl F x ^ 2
  rw [Sl,sq,sum_mul_sum,mul_sum]; refine sum_congr rfl fun σ _=>?_
  --> σ : ↥GG;  x✝ : σ ∈ univ
  --> ⊢ ∑ i, sn i * (w x * ∏ m, F m (↑σ m) (x m) * F m (↑σ (↑i m)) (x m)) = w x * ∑ j, (sn σ * ∏ m, F m (↑σ m) (x m)) * (sn j * ∏ m, F m (↑j m) (x m))
  rw [mul_sum]; refine Fintype.sum_equiv (Equiv.mulLeft σ) _ _ fun ρ=>?_
  --> ρ : ↥GG
  --> ⊢ sn ρ * (w x * ∏ m, F m (↑σ m) (x m) * F m (↑σ (↑ρ m)) (x m)) = w x * ((sn σ * ∏ m, F m (↑σ m) (x m)) * (sn ((Equiv.mulLeft σ) ρ) * ∏ m, F m (↑((Equiv.mulLeft σ) ρ) m) (x m)))
  simp only [Equiv.coe_mulLeft,snm,prod_mul_distrib,Subgroup.coe_mul,Equiv.Perm.mul_apply]
  --> ⊢ sn ρ * (w x * ((∏ x_1, F x_1 (↑σ x_1) (x x_1)) * ∏ x_1, F x_1 (↑σ (↑ρ x_1)) (x x_1))) = w x * ((sn σ * ∏ x_1, F x_1 (↑σ x_1) (x x_1)) * (sn σ * sn ρ * ∏ x_1, F x_1 (↑σ (↑ρ x_1)) (x x_1)))
  have := sn2 σ; /-> this : sn σ * sn σ = 1 -/ grind
lemma hprod {n} (f:Fin n→Space→ℝ) (h:∀ m,Integrable (f m)) : HI (fun x:Fin n→Space=>∏ m,f m (x m)) (∏ m,∫ y,f m y) :=
  ⟨Integrable.fintype_prod h,integral_fintype_prod_volume_eq_prod f⟩
def ON (φ:Fin 44→Space→ℝ) := ∀ a b:Fin 44,(a.val<22↔b.val<22)→HI (fun y=>φ a y*φ b y) (if a=b then 1 else 0)
variable {φ:Fin 44→Space→ℝ}
lemma ON.p (o:ON φ) (σ ρ:GG) (m) : HI (fun y=>φ (σ.1 m) y*φ (σ.1 (ρ.1 m)) y) (if m=ρ.1 m then 1 else 0) := by
  simpa using o (σ.1 m) (σ.1 (ρ.1 m)) (by rw [σ.2 m,σ.2 (ρ.1 m),ρ.2 m])
lemma p1 {n} (i:Fin (n+1)) (w:Space→ℝ) (f:Fin (n+1)→Space→ℝ) :
    ∫ x:Fin (n+1)→Space,w (x i)*∏ m,f m (x m)=(∫ y,w y*f i y)*∏ m,∫ y,f (i.succAbove m) y := by
  rw [←(insm i).integral_comp (inse i)]
  --> ⊢ ∫ (x : Space × (Fin n → Space)), w (ins i x.1 x.2 i) * ∏ m, f m (ins i x.1 x.2 m) ∂volume.prod volume = …
  simp only [Fin.prod_univ_succAbove _ i,ins1,ins2,←mul_assoc]
  --> ⊢ ∫ (x : Space × (Fin n → Space)), w x.1 * f i x.1 * ∏ x_1, f (i.succAbove x_1) (x.2 x_1) ∂volume.prod volume = …
  rw [←integral_fintype_prod_volume_eq_prod,←integral_prod_mul]
lemma one (o:ON φ) (i:Fin 44) (g:Fin 44→Space→ℝ) (gi:∀ a b,Integrable fun y=>g a y*g b y) {w:Space→ℝ} (b:BM w) :
    HI (fun x:Cf=>w (x i)*Sl (fun m=>if m=i then g else φ) x^2) (∑ σ:GG,∫ y,w y*(g (σ.1 i) y*g (σ.1 i) y)) := by
  let F := fun m=>if m=i then g else φ
  let f := fun (σ ρ:GG) m y=>F m (σ.1 m) y*F m (σ.1 (ρ.1 m)) y
  have I (σ ρ m) : Integrable (f σ ρ m) := by simp only [f,F]; split_ifs; /-> h✝ : m = i  ⊢ Integrable (fun y => g (↑σ m) y * g (↑σ (↑ρ m)) y) volume -/ exacts [gi _ _,(o.p σ ρ m).1]
  refine (master F (fun x=>w (x i)) _ fun σ ρ=>⟨(b.at i).int (hprod _ (I σ ρ)).1,p1 i w (f σ ρ)⟩).to (fun _=>rfl) (sum_congr rfl fun σ _=>?_)
  --> σ : ↥GG;  x✝ : σ ∈ univ
  --> ⊢ ∑ ρ, sn ρ * ((∫ (y : Space), w y * f σ ρ i y) * ∏ m, ∫ (y : Space), f σ ρ (i.succAbove m) y) = …
  simp only [f,F,if_true,Fin.succAbove_ne,if_false,fun ρ m=>(o.p σ ρ m).2]
  --> ⊢ ∑ x, sn x * ((∫ (y : Space), w y * (g (↑σ i) y * g (↑σ (↑x i)) y)) * ∏ x_1, if i.succAbove x_1 = ↑x (i.succAbove x_1) then 1 else 0) = …
  rw [Fintype.sum_eq_single 1]; /-> ⊢ sn 1 * ((∫ (y : Space), w y * (g (↑σ i) y * g (↑σ (↑1 i)) y)) * ∏ x, if i.succAbove x = ↑1 (i.succAbove x) then 1 else 0) = … -/ simp
  --> ⊢ ∀ (x : ↥GG), x ≠ 1 → … = 0
  intro ρ h
  --> ρ : ↥GG;  h : ρ ≠ 1
  --> ⊢ sn ρ * ((∫ (y : Space), w y * (g (↑σ i) y * g (↑σ (↑ρ i)) y)) * ∏ x, if i.succAbove x = ↑ρ (i.succAbove x) then 1 else 0) = 0
  rw [prod_boole,if_neg]; /-> ⊢ sn ρ * ((∫ (y : Space), w y * (g (↑σ i) y * g (↑σ (↑ρ i)) y)) * 0) = 0 -/ simp
  --> ⊢ ¬∀ i_1 ∈ univ, i.succAbove i_1 = ↑ρ (i.succAbove i_1)
  intro q
  --> q : ∀ i_1 ∈ univ, i.succAbove i_1 = ↑ρ (i.succAbove i_1)  ⊢ False
  have k (m) (n:m≠i) : m=ρ.1 m := by obtain ⟨z,rfl⟩ := Fin.exists_succAbove_eq n; /-> z : Fin 43;  n : i.succAbove z ≠ i  ⊢ i.succAbove z = ↑ρ (i.succAbove z) -/ exact q z (mem_univ _)
  refine h (Subtype.ext (Equiv.ext fun m=>?_))
  --> m : Fin 44  ⊢ ↑ρ m = ↑1 m
  change ρ.1 m=m
  have := k m; have := k (ρ.1 m); have := ρ.1.injective.eq_iff (a:=m) (b:=ρ.1 m); /-> this✝¹ : m ≠ i → m = ↑ρ m;  this✝ : ↑ρ m ≠ i → ↑ρ m = ↑ρ (↑ρ m);  this : ↑ρ m = ↑ρ (↑ρ m) ↔ m = ↑ρ m -/ grind
def J2 (w:Space→Space→ℝ) (f g h k:Space→ℝ) := ∫ y,(f y*g y)*∫ z,w y z*(h z*k z)
lemma two (o:ON φ) {i j:Fin 44} (n:i≠j) {w:Space→Space→ℝ} (b:BM fun x:Cf=>w (x i) (x j)) :
    HI (fun x:Cf=>w (x i) (x j)*Sl (fun _=>φ) x^2) (∑ σ:GG,(J2 w (φ (σ.1 i)) (φ (σ.1 i)) (φ (σ.1 j)) (φ (σ.1 j))-if (i.val<22↔j.val<22) then J2 w (φ (σ.1 i)) (φ (σ.1 j)) (φ (σ.1 j)) (φ (σ.1 i)) else 0)) := by
  classical
  let J := fun σ ρ:GG=>J2 w (φ (σ.1 i)) (φ (σ.1 (ρ.1 i))) (φ (σ.1 j)) (φ (σ.1 (ρ.1 j)))
  refine (master (fun _=>φ) (fun x=>w (x i) (x j)) (fun σ ρ=>J σ ρ*if ∀ m,m≠i→m≠j→m=ρ.1 m then 1 else 0) fun σ ρ=>?_).to (fun _=>rfl) (sum_congr rfl fun σ _=>?_)
  --> σ ρ : ↥GG
  --> ⊢ HI (fun x => w (x i) (x j) * ∏ m, φ (↑σ m) (x m) * φ (↑σ (↑ρ m)) (x m)) (J σ ρ * if ∀ (m : Fin 44), m ≠ i → m ≠ j → m = ↑ρ m then 1 else 0)
  · let f := fun m y=>φ (σ.1 m) y*φ (σ.1 (ρ.1 m)) y
    have I := b.int (hprod f fun m=>(o.p σ ρ m).1).1
    --> I : Integrable (fun x => w (x i) (x j) * ∏ m, f m (x m)) volume
    refine ⟨I,(((insm i).integral_comp (inse i) _).symm.trans (integral_prod _ (((insm i).integrable_comp_emb (inse i)).2 I))).trans ?_⟩
    --> ⊢ ∫ (x : Space) (y : Fin 43 → Space), w (ins i (x, y).1 (x, y).2 i) (ins i (x, y).1 (x, y).2 j) * ∏ m, f m (ins i (x, y).1 (x, y).2 m) = J σ ρ * …
    obtain ⟨j,rfl⟩ := Fin.exists_succAbove_eq n.symm
    --> j : Fin 43;  n : i ≠ i.succAbove j;  b : BM fun x => w (x i) (x (i.succAbove j))
    --> I : Integrable (fun x => w (x i) (x (i.succAbove j)) * ∏ m, f m (x m)) volume
    --> ⊢ ∫ (x : Space) (y : Fin 43 → Space), w (ins i (x, y).1 (x, y).2 i) (ins i (x, y).1 (x, y).2 (i.succAbove j)) * … = J σ ρ * if ∀ (m : Fin 44), m ≠ i → m ≠ i.succAbove j → m = ↑ρ m then 1 else 0
    simp only [Function.comp,Fin.prod_univ_succAbove _ i,ins1,ins2,mul_left_comm (w _ _) (f _ _),integral_const_mul,fun y=>p1 j (w y) (fun m=>f (i.succAbove m))]
    --> ⊢ ∫ (x : Space), f i x * ((∫ (y : Space), w x y * f (i.succAbove j) y) * ∏ m, ∫ (y : Space), f (i.succAbove (j.succAbove m)) y) = …
    simp only [←mul_assoc,integral_mul_const]
    --> ⊢ (∫ (a : Space), f i a * ∫ (y : Space), w a y * f (i.succAbove j) y) * … = …
    refine congrArg₂ (·*·) rfl ?_
    --> ⊢ ∏ m, ∫ (y : Space), f (i.succAbove (j.succAbove m)) y = if ∀ (m : Fin 44), m ≠ i → m ≠ i.succAbove j → m = ↑ρ m then 1 else 0
    simp only [f,fun m=>(o.p σ ρ m).2]
    --> ⊢ (∏ x, if i.succAbove (j.succAbove x) = ↑ρ (i.succAbove (j.succAbove x)) then 1 else 0) = …
    rw [prod_boole]; refine @if_congr _ _ _ (_) (_) _ _ _ _ ?_ rfl rfl
    --> ⊢ (∀ i_1 ∈ univ, i.succAbove (j.succAbove i_1) = ↑ρ (i.succAbove (j.succAbove i_1))) ↔ …
    symm; rw [Fin.forall_iff_succAbove i,Fin.forall_iff_succAbove j]; /-> ⊢ ((i ≠ i → i ≠ i.succAbove j → i = ↑ρ i) ∧ (i.succAbove j ≠ i → i.succAbove j ≠ i.succAbove j → i.succAbove j = ↑ρ (i.succAbove j)) ∧ ∀ (i_1 : Fin 42), i.succAbove (j.succAbove i_1) ≠ i → i.succAbove (j.succAbove i_1) ≠ i.succAbove j → …) ↔ ∀ i_1 ∈ univ, i.succAbove (j.succAbove i_1) = ↑ρ (i.succAbove (j.succAbove i_1)) -/ simp
  --> σ : ↥GG;  x✝ : σ ∈ univ
  --> ⊢ ∑ ρ, sn ρ * (J σ ρ * if ∀ (m : Fin 44), m ≠ i → m ≠ j → m = ↑ρ m then 1 else 0) = … - …
  have K (ρ:GG) (k:∀ m,m≠i→m≠j→m=ρ.1 m) : ρ=1∨∃ h,ρ=sw i j h := by
    have inj (a b) : ρ.1 a=ρ.1 b→a=b := fun h=>ρ.1.injective h
    have : (ρ.1 i=i∧ρ.1 j=j)∨(ρ.1 i=j∧ρ.1 j=i) := by
      have := k (ρ.1 i); have := k (ρ.1 j); have := inj i (ρ.1 i); have := inj j (ρ.1 j); have := inj i j; clear k inj; /-> this✝³ : ↑ρ i ≠ i → ↑ρ i ≠ j → ↑ρ i = ↑ρ (↑ρ i);  this✝² : ↑ρ j ≠ i → ↑ρ j ≠ j → ↑ρ j = ↑ρ (↑ρ j);  this✝¹ : ↑ρ i = ↑ρ (↑ρ i) → i = ↑ρ i;  this✝ : ↑ρ j = ↑ρ (↑ρ j) → j = ↑ρ j;  this : ↑ρ i = ↑ρ j → i = j -/ grind
    rcases this with h|h
    --> h : ↑ρ i = i ∧ ↑ρ j = j
    · left; refine Subtype.ext (Equiv.ext fun m=>?_); change ρ.1 m=m; /-> m : Fin 44 -/ grind
    --> h : ↑ρ i = j ∧ ↑ρ j = i
    · right; refine ⟨by rw [←h.1]; exact (ρ.2 i).symm,Subtype.ext (Equiv.ext fun m=>?_)⟩
      --> m : Fin 44  ⊢ ↑ρ m = ↑(sw i j ⋯) m
      simp only [sw,Equiv.swap_apply_def]; /-> ⊢ ↑ρ m = if m = i then j else if m = j then i else m -/ grind
  by_cases s:i.val<22↔j.val<22
  --> s : ↑i < 22 ↔ ↑j < 22
  · rw [Fintype.sum_eq_add 1 (sw i j s) (fun h=>by have := sns n s; rw [←h] at this; norm_num at this) (fun ρ h=>by rw [if_neg fun k=>(K ρ k).elim h.1 fun q=>h.2 q.2]; /-> ρ : ↥GG;  h : ρ ≠ 1 ∧ ρ ≠ sw i j s  ⊢ sn ρ * (J σ ρ * 0) = 0 -/ simp)]
    --> ⊢ sn 1 * (J σ 1 * if ∀ (m : Fin 44), m ≠ i → m ≠ j → m = ↑1 m then 1 else 0) + sn (sw i j s) * (J σ (sw i j s) * if ∀ (m : Fin 44), m ≠ i → m ≠ j → m = ↑(sw i j s) m then 1 else 0) = …
    rw [sns n,if_pos s,if_pos (by simp),if_pos (show ∀ m,m≠i→m≠j→m=(sw i j s).1 m from fun m a b=>(Equiv.swap_apply_of_ne_of_ne a b).symm)]
    --> ⊢ sn 1 * (J σ 1 * 1) + -1 * (J σ (sw i j s) * 1) = … - …
    simp [J,sw,sub_eq_add_neg]
  --> s : ¬(↑i < 22 ↔ ↑j < 22)
  · rw [Fintype.sum_eq_single 1 (fun ρ h=>by rw [if_neg fun k=>(K ρ k).elim h fun q=>s q.1]; simp),if_neg s]; /-> ⊢ sn 1 * (J σ 1 * if ∀ (m : Fin 44), m ≠ i → m ≠ j → m = ↑1 m then 1 else 0) = … - 0 -/ simp [J]
lemma SlP : Pauli 22 (Sl fun _=>φ) := by
  intro i j n s x
  --> i j : Fin 44;  n : i ≠ j;  s : ↑i < 22 ↔ ↑j < 22;  x : Fin 44 → Space
  --> ⊢ Sl (fun x => φ) (x ∘ ⇑(Equiv.swap i j)) = -Sl (fun x => φ) x
  rw [Sl,Sl,←sum_neg_distrib]; refine Fintype.sum_equiv (Equiv.mulRight (sw i j s)) _ _ fun σ=>?_
  --> σ : ↥GG
  --> ⊢ sn σ * ∏ m, φ (↑σ m) ((x ∘ ⇑(Equiv.swap i j)) m) = -(sn ((Equiv.mulRight (sw i j s)) σ) * ∏ m, φ (↑((Equiv.mulRight (sw i j s)) σ) m) (x m))
  rw [←Equiv.prod_comp (Equiv.swap i j)]
  --> ⊢ sn σ * ∏ i_1, φ (↑σ ((Equiv.swap i j) i_1)) ((x ∘ ⇑(Equiv.swap i j)) ((Equiv.swap i j) i_1)) = …
  simp only [Equiv.coe_mulRight,snm,sns n]; /-> ⊢ … = -(sn σ * -1 * ∏ m, φ (↑(σ * sw i j s) m) (x m)) -/ simp [sw]
lemma SlS (h:∀ a,Smo (φ a)) : Smo (Sl fun _=>φ) := ContDiff.sum fun σ _=>contDiff_const.mul (contDiff_prod fun m _=>(h _).comp (by fun_prop))
lemma SlD (h:∀ a,Smo (φ a)) (i k x) : fderiv ℝ (Sl fun _=>φ) x (dv i k)=Sl (fun m=>if m=i then fun a y=>fderiv ℝ (φ a) y (ee k) else φ) x := by
  refine (((SlS h).differentiable (by simp) x).hasFDerivAt.hasLineDerivAt _).unique ?_
  --> ⊢ HasLineDerivAt ℝ (Sl fun x => φ) (Sl … x) x (dv i k)
  refine HasDerivAt.fun_sum fun σ _=>HasDerivAt.const_mul _ ?_
  --> σ : ↥GG;  x✝ : σ ∈ univ
  --> ⊢ HasDerivAt (fun t => ∏ m, (fun x => φ) m (↑σ m) ((x + t • dv i k) m)) (∏ m, … m (↑σ m) (x m)) 0
  simp only [Fin.prod_univ_succAbove _ i,dv,Pi.add_apply,Pi.smul_apply,Pi.single_apply,Fin.succAbove_ne,if_true,if_false,smul_zero,add_zero]
  --> ⊢ HasDerivAt (fun t => φ (↑σ i) (x i + t • ee k) * ∏ x_1, φ (↑σ (i.succAbove x_1)) (x (i.succAbove x_1))) ((fderiv ℝ (φ (↑σ i)) (x i)) (ee k) * ∏ x_1, φ (↑σ (i.succAbove x_1)) (x (i.succAbove x_1))) 0
  exact HasDerivAt.mul_const (((h _).differentiable (by simp) _).hasFDerivAt.hasLineDerivAt _) _
lemma avg (f:Fin 44→ℝ) : ∑ i,∑ σ:GG,f (σ.1 i)=Fintype.card GG*∑ i,f i := by
  rw [sum_comm]; /-> ⊢ ∑ y, ∑ x, f (↑y x) = ↑(Fintype.card ↥GG) * ∑ i, f i -/ simp [Equiv.sum_comp]
def vn (y:Space) := ∑ A∈range 13,Z A*vlo ‖y-RR A‖
def ve (y z:Space) := vhi ‖y-z‖
lemma hf (H:Facts) (o:ON φ) (h:∀ a,Smo (φ a)) (I:∀ a b,Integrable fun y=>φ a y*φ b y) (D:∀ k a b,Integrable fun y=>fderiv ℝ (φ a) y (ee k)*fderiv ℝ (φ b) y (ee k)) :
    quantity≤ EN+0.002+0.50004*(∑ a,∑ k,∫ y,fderiv ℝ (φ a) y (ee k)*fderiv ℝ (φ a) y (ee k))-(∑ a,∫ y,vn y*(φ a y*φ a y))+(∑ a,∑ b,(J2 ve (φ a) (φ a) (φ b) (φ b)-if (a.val<22↔b.val<22) then J2 ve (φ a) (φ b) (φ b) (φ a) else 0))/2 := by
  have bn : BM vn := .sum _ fun A _=>(BM.const _).mul (.sum _ fun k q=>(BM.const _).mul (gab (H.1 k (mem_range.1 q)).2.2.le _))
  have b2 (i j) : BM fun x:Cf=>ve (x i) (x j) := .sum _ fun k q=>(BM.const _).mul (by simpa only [ga,sub_zero] using (gab (H.2.1 k (mem_range.1 q)).2 0).comp (t:=fun x:Cf=>x i-x j) (by fun_prop))
  have B : BM Wb := ((BM.const _).add (.sum _ fun i _=>.sum _ fun j _=>b2 i j)).sub (.sum _ fun i _=>bn.at i)
  have N : HI (fun x=>Sl (fun _=>φ) x^2) (Fintype.card GG) := by simpa [fun a=>(o a a Iff.rfl).2] using one o 0 φ I (.const 1)
  --> N : HI (fun x => Sl (fun x => φ) x ^ 2) ↑(Fintype.card ↥GG)
  let t := fun a=>∑ k,∫ y,fderiv ℝ (φ a) y (ee k)*fderiv ℝ (φ a) y (ee k)
  have K (i) : HI (Ki (Sl fun _=>φ) i) (∑ σ:GG,t (σ.1 i)) := (HI.sum univ fun k _=>one o i _ (D k) (.const 1)).to (fun x=>by simp only [Ki,SlD h,one_mul]) (by rw [sum_comm]; /-> i : Fin 44  ⊢ ∑ y, ∑ x, ∫ (y_1 : Space), 1 * ((fderiv ℝ (φ (↑y i)) y_1) (ee x) * (fderiv ℝ (φ (↑y i)) y_1) (ee x)) = ∑ σ, t (↑σ i) -/ simp only [t,one_mul])
  --> K : ∀ (i : Fin 44), HI (Ki (Sl fun x => φ) i) (∑ σ, t (↑σ i))
  have V := HI.sum univ fun i _=>one o i φ I bn
  --> V : HI (fun x => ∑ i, vn (x i) * Sl (fun m => if m = i then φ else φ) x ^ 2) (∑ i, ∑ σ, ∫ (y : Space), vn y * (φ (↑σ i) y * φ (↑σ i) y))
  rw [avg fun a=>∫ y,vn y*(φ a y*φ a y)] at V
  --> V : HI … (↑(Fintype.card ↥GG) * ∑ i, ∫ (y : Space), vn y * (φ i y * φ i y))
  let T := fun a b=>J2 ve (φ a) (φ a) (φ b) (φ b)-if (a.val<22↔b.val<22) then J2 ve (φ a) (φ b) (φ b) (φ a) else 0
  have W (i j) : HI (fun x:Cf=>(if i=j then 0 else ve (x i) (x j))*Sl (fun _=>φ) x^2) (∑ σ:GG,T (σ.1 i) (σ.1 j)) := by
    by_cases n:i=j
    --> n : i = j
    · simp [n,T,HI]
    --> n : ¬i = j
    have e (σ:GG) (i) : (σ.1 i).val<22↔i.val<22 := σ.2 i
    simpa only [if_neg n,T,e] using two o n (b2 i j)
  --> W : ∀ (i j : Fin 44), HI (fun x => (if i = j then 0 else ve (x i) (x j)) * Sl (fun x => φ) x ^ 2) (∑ σ, T (↑σ i) (↑σ j))
  have e : ∑ i,∑ j,∑ σ:GG,T (σ.1 i) (σ.1 j)=Fintype.card GG*∑ a,∑ b,T a b := by
    rw [←avg]; refine sum_congr rfl fun i _=>?_
    --> i : Fin 44;  x✝ : i ∈ univ  ⊢ ∑ j, ∑ σ, T (↑σ i) (↑σ j) = ∑ σ, ∑ b, T (↑σ i) b
    rw [sum_comm]; /-> ⊢ ∑ y, ∑ x, T (↑y i) (↑y x) = ∑ σ, ∑ b, T (↑σ i) b -/ exact sum_congr rfl fun σ _=>Equiv.sum_comp σ.1 (T _)
  refine cut H B (SlS h) SlP N (by exact_mod_cast Fintype.card_pos) (fun i=>(K i).1) (HI.to ((((N.mul (EN+0.002)).add ((HI.sum univ fun i _=>K i).mul 0.50004)).add (V.mul (-1))).add ((HI.sum univ fun i _=>HI.sum univ fun j _=>W i j).mul (1/2))) (fun x=>?_) ?_).2
  --> x : Cf
  --> ⊢ (EN + 2e-3) * Sl (fun x => φ) x ^ 2 + 0.50004 * ∑ i, Ki (Sl fun x => φ) i x + -1 * ∑ i, vn (x i) * Sl (fun m => if m = i then φ else φ) x ^ 2 + 1 / 2 * ∑ i, ∑ i_1, (if i = i_1 then 0 else ve (x i) (x i_1)) * Sl (fun x => φ) x ^ 2 = QQ Wb (Sl fun x => φ) x
  · simp only [ite_self,←sum_mul]
    --> ⊢ … + -1 * ((∑ i, vn (x i)) * Sl (fun x => φ) x ^ 2) + 1 / 2 * ((∑ i, ∑ i_1, if i = i_1 then 0 else ve (x i) (x i_1)) * Sl (fun x => φ) x ^ 2) = QQ Wb (Sl fun x => φ) x
    rw [tri (fun i j=>if i=j then 0 else ve (x i) (x j)) (fun i j=>by simp only [ve,norm_sub_rev,eq_comm]),sum_congr rfl fun i _=>sum_congr rfl fun j (q:j∈Iio i)=>if_neg (mem_Iio.1 q).ne']
    --> ⊢ … + 1 / 2 * ((2 * ∑ i, ∑ j < i, ve (x i) (x j) + ∑ i, if i = i then 0 else ve (x i) (x i)) * Sl (fun x => φ) x ^ 2) = QQ Wb (Sl fun x => φ) x
    simp only [QQ,Wb,vn,ve,if_true,sum_const_zero]; /-> ⊢ … + -1 * ((∑ i, ∑ A ∈ range 13, ↑(Z A) * vlo ‖x i - RR A‖) * Sl (fun x => φ) x ^ 2) + 1 / 2 * ((2 * ∑ i, ∑ j < i, vhi ‖x i - x j‖ + 0) * Sl (fun x => φ) x ^ 2) = 0.50004 * ∑ i, Ki (Sl fun x => φ) i x + (EN + 2e-3 + ∑ i, ∑ j < i, vhi ‖x i - x j‖ - ∑ i, ∑ A ∈ range 13, ↑(Z A) * vlo ‖x i - RR A‖) * Sl (fun x => φ) x ^ 2 -/ ring
  --> ⊢ (EN + 2e-3) * ↑(Fintype.card ↥GG) + 0.50004 * ∑ i, ∑ σ, t (↑σ i) + -1 * (↑(Fintype.card ↥GG) * ∑ i, ∫ (y : Space), vn y * (φ i y * φ i y)) + 1 / 2 * ∑ i, ∑ i_1, ∑ σ, T (↑σ i) (↑σ i_1) = ↑(Fintype.card ↥GG) * (… + …)
  · rw [e,avg t]; simp only [t,T]; ring
end
lemma gas (a A) : Smo (ga a A) := (contDiff_const.mul ((contDiff_id.sub contDiff_const).norm_sq ℝ)).exp
lemma gad (a A x k) : fderiv ℝ (ga a A) x (ee k)= -2*a*((x k-A k)*ga a A x) := by
  have : HasFDerivAt (ga a A) _ x := ((((hasFDerivAt_id x).sub_const A).norm_sq).const_mul (-a)).exp
  rw [this.fderiv]; simp [ga,ee,EuclideanSpace.inner_single_right]; ring
lemma mom {a} (h:0<a) (A:Space) (k) : HI (fun x:Space=>(x k-A k)*ga a A x) 0 ∧ HI (fun x:Space=>(x k-A k)*((x k-A k)*ga a A x)) (cf a/(2*a)) := by
  have b {a} (h:0<a) : BM fun x:Space=>(x k-A k)*ga a A x := by
    refine ⟨by unfold ga; fun_prop,1+1/a,fun x=>?_⟩
    --> x : Space  ⊢ |(fun x => (x.ofLp k - A.ofLp k) * ga a A x) x| ≤ 1 + 1 / a
    have : |x k-A k|≤ ‖x-A‖ := PiLp.norm_apply_le (x-A) k
    rw [abs_mul,ga,Real.abs_exp,neg_mul,Real.exp_neg,mul_inv_le_iff₀ (Real.exp_pos _)]
    --> ⊢ |x.ofLp k - A.ofLp k| ≤ (1 + 1 / a) * Real.exp (a * ‖x - A‖ ^ 2)
    refine this.trans (le_trans ?_ (mul_le_mul_of_nonneg_left (Real.add_one_le_exp _) (by positivity)))
    --> ⊢ ‖x - A‖ ≤ (1 + 1 / a) * (a * ‖x - A‖ ^ 2 + 1)
    field_simp; /-> ⊢ ‖x - A‖ * a ≤ (a + 1) * (‖x - A‖ ^ 2 * a + 1) -/ nlinarith [mul_nonneg h.le (sq_nonneg (‖x-A‖-1/2)),sq_nonneg (a*‖x-A‖)]
  have e (a x) : ga a A x=ga (a/2) A x*ga (a/2) A x := by simp only [ga,←Real.exp_add]; congr 1; /-> ⊢ -a * ‖x - A‖ ^ 2 = -(a / 2) * ‖x - A‖ ^ 2 + -(a / 2) * ‖x - A‖ ^ 2 -/ ring
  have i {a} (h:0<a) : Integrable fun x:Space=>(x k-A k)*ga a A x := by simpa only [e a,mul_assoc] using (b (half_pos h)).int (gai (half_pos h) A)
  have j : Integrable fun x:Space=>(x k-A k)*((x k-A k)*ga a A x) := ((b (half_pos h)).int (i (half_pos h))).congr (.of_forall fun x=>by simp only [e a]; /-> x : Space  ⊢ (x.ofLp k - A.ofLp k) * ga (a / 2) A x * ((x.ofLp k - A.ofLp k) * ga (a / 2) A x) = (x.ofLp k - A.ofLp k) * ((x.ofLp k - A.ofLp k) * (ga (a / 2) A x * ga (a / 2) A x)) -/ ring)
  have d (x:Space) : fderiv ℝ (fun x:Space=>x k-A k) x (ee k)=1 := by
    rw [fderiv_sub_const,show fderiv ℝ (fun x:Space=>x k) x=_ from (EuclideanSpace.proj k:Space→L[ℝ]ℝ).fderiv]; /-> ⊢ (EuclideanSpace.proj k) (ee k) = 1 -/ simp [ee]
  have p := integral_mul_fderiv_eq_neg_fderiv_mul_of_integrable (μ:=volume) (f:=fun _=>(1:ℝ)) (g:=ga a A) (v:=ee k) (by simp) (by simp only [gad,one_mul]; exact (i h).const_mul _) ((gai h A).const_mul 1) (by simp) (fun x _=>(gas a A).differentiable (by simp) x)
  --> p : ∫ (x : Space), 1 * (fderiv ℝ (ga a A) x) (ee k) = -∫ (x : Space), (fderiv ℝ (fun x => 1) x) (ee k) * ga a A x
  have q := integral_mul_fderiv_eq_neg_fderiv_mul_of_integrable (μ:=volume) (f:=fun x:Space=>x k-A k) (g:=ga a A) (v:=ee k) (by simp only [d,one_mul]; exact gai h A) (by simp only [gad,mul_left_comm _ (-2*a)]; exact j.const_mul _) (i h) (fun _ _=>by fun_prop) (fun x _=>(gas a A).differentiable (by simp) x)
  --> q : ∫ (x : Space), (x.ofLp k - A.ofLp k) * (fderiv ℝ (ga a A) x) (ee k) = -∫ (x : Space), (fderiv ℝ (fun x => x.ofLp k - A.ofLp k) x) (ee k) * ga a A x
  simp only [d,gad,one_mul,mul_left_comm _ (-2*a),integral_const_mul,gaI h] at p q
  --> p : -2 * a * ∫ (a_1 : Space), (a_1.ofLp k - A.ofLp k) * ga a A a_1 = …
  --> q : -2 * a * ∫ (a_1 : Space), (a_1.ofLp k - A.ofLp k) * ((a_1.ofLp k - A.ofLp k) * ga a A a_1) = -cf a
  exact ⟨⟨i h,by simpa [h.ne'] using p⟩,j,by rw [eq_div_iff (by positivity)]; /-> ⊢ (∫ (x : Space), (fun x => (x.ofLp k - A.ofLp k) * ((x.ofLp k - A.ofLp k) * ga a A x)) x) * (2 * a) = cf a -/ linarith only [q]⟩
def XA (a:ℕ) : Space := .toLp 2 fun k=>ex a k
def pr (a) := ga (ea a) (XA a)
def CC (a b) := cen (ea a) (ea b) (XA a) (XA b)
lemma dabe (a b) : dab a b=‖XA a-XA b‖^2 := by rw [nsq,dab,sum_range]; /-> ⊢ ∑ i, (ex a ↑i - ex b ↑i) ^ 2 = ∑ k, (XA a - XA b).ofLp k ^ 2 -/ rfl
def orb (i:ℕ) (x:Space) := ∑ a∈range 133,c2 i a*pr a x
lemma orbd (i x k) : fderiv ℝ (orb i) x (ee k)=∑ a∈range 133,c2 i a*fderiv ℝ (pr a) x (ee k) := by
  have : HasFDerivAt (orb i) _ x := HasFDerivAt.fun_sum fun a _=>((gas (ea a) (XA a)).differentiable (by simp) x).hasFDerivAt.const_mul (c2 i a)
  --> this : HasFDerivAt (orb i) (∑ i_1 ∈ range 133, c2 i i_1 • fderiv ℝ (ga (ea i_1) (XA i_1)) x) x
  rw [this.fderiv]; /-> ⊢ (∑ i_1 ∈ range 133, c2 i i_1 • fderiv ℝ (ga (ea i_1) (XA i_1)) x) (ee k) = … -/ simp [pr]
def con (i j:ℕ) (M:ℕ→ℕ→ℝ) := ∑ a∈range 133,∑ b∈range 133,c2 i a*c2 j b*M a b
lemma bil {w:Space→ℝ} {f:ℕ→Space→ℝ} {M:ℕ→ℕ→ℝ} (h:∀ a<133,∀ b<133,HI (fun x=>w x*(f a x*f b x)) (M a b)) (i j) :
    HI (fun x=>w x*((∑ a∈range 133,c2 i a*f a x)*∑ a∈range 133,c2 j a*f a x)) (con i j M) :=
  (HI.rg 133 fun a p=>HI.rg 133 fun b q=>(h a p b q).mul (c2 i a*c2 j b)).to (fun x=>by rw [sum_mul_sum]; simp only [mul_sum]; sc; ring) rfl
lemma Ks (a b) : Kab a b=Kab b a := by simp only [Kab,dabe,norm_sub_rev,add_comm,mul_comm]
lemma Cs (a b k) : Cab a b k=Cab b a k := by simp only [Cab,add_comm]
def pot (c d:ℕ) (y:Space) := ∑ k∈range 14,Kab c d*e1 c d k*ga (e2 c d k) (CC c d) y
section
variable (H:Facts) (a:ℕ) (ha:a<133) (b:ℕ) (hb:b<133)
include H ha hb
lemma pp : 0<ea a+ea b := add_pos (H.2.2.2.2.1.1 a ha) (H.2.2.2.2.1.1 b hb)
lemma prm (x) : pr a x*pr b x=Kab a b*ga (ea a+ea b) (CC a b) x := by rw [Kab,dabe]; /-> ⊢ pr a x * pr b x = Real.exp (-(ea a * ea b / (ea a + ea b)) * ‖XA a - XA b‖ ^ 2) * ga (ea a + ea b) (CC a b) x -/ exact gam (pp H a ha b hb) _ _ _
def Tk (k:Fin 3) (a b:ℕ) := 4*ea a*ea b*Kab a b*(cf (ea a+ea b)/(2*(ea a+ea b))+(CC a b k-XA a k)*(CC a b k-XA b k)*cf (ea a+ea b))
lemma kin (k) : HI (fun x=>1*(fderiv ℝ (pr a) x (ee k)*fderiv ℝ (pr b) x (ee k))) (Tk k a b) := by
  have p := pp H a ha b hb
  --> p : 0 < ea a + ea b
  obtain ⟨m,n⟩ := mom p (CC a b) k
  --> m : HI (fun x => (x.ofLp k - (CC a b).ofLp k) * ga (ea a + ea b) (CC a b) x) 0
  --> n : HI (fun x => (x.ofLp k - (CC a b).ofLp k) * ((x.ofLp k - (CC a b).ofLp k) * ga (ea a + ea b) (CC a b) x)) (cf (ea a + ea b) / (2 * (ea a + ea b)))
  refine (((n.add (m.mul (2*CC a b k-XA a k-XA b k))).add (HI.mul ⟨gai p (CC a b),gaI p _⟩ ((CC a b k-XA a k)*(CC a b k-XA b k)))).mul (4*ea a*ea b*Kab a b)).to (fun x=>?_) (by simp [Tk])
  --> x : Space
  --> ⊢ 4 * ea a * ea b * Kab a b * ((x.ofLp k - (CC a b).ofLp k) * ((x.ofLp k - (CC a b).ofLp k) * ga (ea a + ea b) (CC a b) x) + (2 * (CC a b).ofLp k - (XA a).ofLp k - (XA b).ofLp k) * ((x.ofLp k - (CC a b).ofLp k) * ga (ea a + ea b) (CC a b) x) + ((CC a b).ofLp k - (XA a).ofLp k) * ((CC a b).ofLp k - (XA b).ofLp k) * ga (ea a + ea b) (CC a b) x) = …
  have := prm H a ha b hb x
  --> this : pr a x * pr b x = Kab a b * ga (ea a + ea b) (CC a b) x
  simp only [pr,gad] at this ⊢
  --> this : ga (ea a) (XA a) x * ga (ea b) (XA b) x = Kab a b * ga (ea a + ea b) (CC a b) x
  --> ⊢ … = 1 * (-2 * ea a * ((x.ofLp k - (XA a).ofLp k) * ga (ea a) (XA a) x) * (-2 * ea b * ((x.ofLp k - (XA b).ofLp k) * ga (ea b) (XA b) x)))
  linear_combination -4*ea a*ea b*(x k-XA a k)*(x k-XA b k)*this
lemma Tks : ∑ k,Tk k a b=Tab a b := by
  have p := pp H a ha b hb
  --> p : 0 < ea a + ea b
  have : Sab a b=cf (ea a+ea b)*Kab a b := rfl
  simp [Tab,this,Tk,dab,sum_range_succ,Fin.sum_univ_three,CC,cen,XA]; field_simp; ring
lemma nuc : HI (fun x=>vn x*(pr a x*pr b x)) (Nab a b) := by
  refine (HI.rg 13 fun A _=>(HI.rg 30 fun k q=>((ga2 (add_pos (pp H a ha b hb) (H.1 k q).2.2) (CC a b) (RR A)).mul (Kab a b)).mul (cg k+cl k)).mul (Z A)).to (fun x=>?_) ?_
  --> x : Space
  --> ⊢ ∑ i ∈ range 13, ↑(Z i) * ∑ i_1 ∈ range 30, (cg i_1 + cl i_1) * (Kab a b * (ga (ea a + ea b) (CC a b) x * ga (tk i_1) (RR i) x)) = vn x * (pr a x * pr b x)
  · simp only [prm H a ha b hb,vn,vlo,mul_sum,sum_mul,ga]; sc; refine sum_congr rfl fun _ _=>?_; /-> x✝² : x✝³ ∈ range 13;  x✝ : x✝¹ ∈ range 30  ⊢ ↑(Z x✝³) * ((cg x✝¹ + cl x✝¹) * (Kab a b * (Real.exp (-(ea a + ea b) * ‖x - CC a b‖ ^ 2) * Real.exp (-tk x✝¹ * ‖x - RR x✝³‖ ^ 2)))) = ↑(Z x✝³) * ((cg x✝¹ + cl x✝¹) * Real.exp (-tk x✝¹ * ‖x - RR x✝³‖ ^ 2)) * (Kab a b * Real.exp (-(ea a + ea b) * ‖x - CC a b‖ ^ 2)) -/ ring
  --> ⊢ ∑ i ∈ range 13, ↑(Z i) * ∑ i_1 ∈ range 30, (cg i_1 + cl i_1) * (Kab a b * ov (ea a + ea b) (tk i_1) (‖CC a b - RR i‖ ^ 2)) = Nab a b
  · simp only [Nab,nsq,sum_range (n:=3)]; /-> ⊢ ∑ x ∈ range 13, ↑(Z x) * ∑ x_1 ∈ range 30, (cg x_1 + cl x_1) * (Kab a b * ov (ea a + ea b) (tk x_1) (∑ x_2, (CC a b - RR x).ofLp x_2 ^ 2)) = ∑ x ∈ range 13, ↑(Z x) * ∑ x_1 ∈ range 30, (cg x_1 + cl x_1) * (Kab a b * ov (ea a + ea b) (tk x_1) (∑ i, (Cab a b ↑i - pos x ↑i) ^ 2)) -/ rfl
lemma er1 (y) : HI (fun x=>ve y x*(pr a x*pr b x)) (pot a b y) := by
  refine (HI.rg 14 fun k q=>(ga2 (add_pos_of_pos_of_nonneg (pp H a ha b hb) (H.2.1 k q).2) (CC a b) y).mul (Kab a b*cu k)).to (fun x=>?_) ?_
  --> x : Space
  --> ⊢ ∑ i ∈ range 14, Kab a b * cu i * (ga (ea a + ea b) (CC a b) x * ga (tu i) y x) = ve y x * (pr a x * pr b x)
  · simp only [prm H a ha b hb,ve,vhi,sum_mul,ga,norm_sub_rev y]; sc; /-> x✝ : x✝¹ ∈ range 14  ⊢ Kab a b * cu x✝¹ * (Real.exp (-(ea a + ea b) * ‖x - CC a b‖ ^ 2) * Real.exp (-tu x✝¹ * ‖x - y‖ ^ 2)) = cu x✝¹ * Real.exp (-tu x✝¹ * ‖x - y‖ ^ 2) * (Kab a b * Real.exp (-(ea a + ea b) * ‖x - CC a b‖ ^ 2)) -/ ring
  --> ⊢ ∑ i ∈ range 14, Kab a b * cu i * ov (ea a + ea b) (tu i) (‖CC a b - y‖ ^ 2) = pot a b y
  · simp only [pot,ov,e1,e2,ga,norm_sub_rev y]; sc; /-> x✝ : x✝¹ ∈ range 14  ⊢ Kab a b * cu x✝¹ * (cf (ea a + ea b + tu x✝¹) * Real.exp (-((ea a + ea b) * tu x✝¹ / (ea a + ea b + tu x✝¹)) * ‖CC a b - y‖ ^ 2)) = Kab a b * (cu x✝¹ * cf (ea a + ea b + tu x✝¹)) * Real.exp (-((ea a + ea b) * tu x✝¹ / (ea a + ea b + tu x✝¹)) * ‖CC a b - y‖ ^ 2) -/ ring
lemma er2 (c) (hc:c<133) (d) (hd:d<133) : HI (fun x=>pot c d x*(pr a x*pr b x)) (eri a b c d) := by
  have p (k) (q:k<14) : 0≤ e2 c d k := by have := pp H c hc d hd; have := (H.2.1 k q).2; unfold e2; /-> this✝ : 0 < ea c + ea d;  this : 0 ≤ tu k  ⊢ 0 ≤ (ea c + ea d) * tu k / (ea c + ea d + tu k) -/ positivity
  refine (HI.rg 14 fun k q=>(ga2 (add_pos_of_pos_of_nonneg (pp H a ha b hb) (p k q)) (CC a b) (CC c d)).mul (Kab a b*Kab c d*e1 c d k)).to (fun x=>?_) ?_
  --> x : Space
  --> ⊢ ∑ i ∈ range 14, Kab a b * Kab c d * e1 c d i * (ga (ea a + ea b) (CC a b) x * ga (e2 c d i) (CC c d) x) = pot c d x * (pr a x * pr b x)
  · simp only [prm H a ha b hb,pot,sum_mul]; sc; /-> x✝ : x✝¹ ∈ range 14  ⊢ Kab a b * Kab c d * e1 c d x✝¹ * (ga (ea a + ea b) (CC a b) x * ga (e2 c d x✝¹) (CC c d) x) = Kab c d * e1 c d x✝¹ * ga (e2 c d x✝¹) (CC c d) x * (Kab a b * ga (ea a + ea b) (CC a b) x) -/ ring
  --> ⊢ ∑ i ∈ range 14, Kab a b * Kab c d * e1 c d i * ov (ea a + ea b) (e2 c d i) (‖CC a b - CC c d‖ ^ 2) = eri a b c d
  · simp only [eri,nsq,sum_range (n:=3),mul_sum,mul_assoc]; /-> ⊢ ∑ x ∈ range 14, Kab a b * (Kab c d * (e1 c d x * ov (ea a + ea b) (e2 c d x) (∑ x, (CC a b - CC c d).ofLp x ^ 2))) = ∑ x ∈ range 14, Kab a b * (Kab c d * (e1 c d x * ov (ea a + ea b) (e2 c d x) (∑ i, (Cab a b ↑i - Cab c d ↑i) ^ 2))) -/ rfl
end
lemma ortho (H:Facts) {i j} (hi:i<22) (hj:j<22) : con i j Sab=if i=j then 1 else 0 := by
  let B := fun u v:ℕ→ℝ=>∑ b∈range 133,(∑ a∈range 133,u a*Sab a b)*v b
  have sy (u v) : B u v=B v u := by
    simp only [B,sum_mul]; rw [sum_comm]; refine sum_congr rfl fun a _=>sum_congr rfl fun b _=>?_
    --> a : ℕ;  x✝¹ : a ∈ range 133;  b : ℕ;  x✝ : b ∈ range 133  ⊢ u a * Sab a b * v b = v b * Sab b a * u a
    rw [show Sab a b=Sab b a by simp only [Sab,ov,dabe,norm_sub_rev,add_comm,mul_comm]]; /-> ⊢ u a * Sab b a * v b = v b * Sab b a * u a -/ ring
  have p := H.2.2.2.2.1.2
  --> p : ∀ i < 22, 0 < nr i
  have L (i v) : B (c1 i) v=B (c0 i) v-∑ j∈range i,B (c0 i) (c1 j)/nr j*B (c1 j) v := by
    have e (a) : c1 i a=c0 i a-∑ j∈range i,B (c0 i) (c1 j)/nr j*c1 j a := by
      rw [c1]; /-> ⊢ (c0 i a - ∑ j ∈ range i, if j < i then ((∑ b ∈ range 133, Sc i b * c1 j b) / ∑ b ∈ range 133, (∑ c ∈ range 133, c1 j c * Sab c b) * c1 j b) * c1 j a else 0) = … -/ exact congrArg _ (sum_congr rfl fun j q=>if_pos (mem_range.1 q))
    obtain ⟨t,ht⟩ : ∃ t:ℕ→ℝ,∀ j,B (c0 i) (c1 j)/nr j=t j := ⟨_,fun _=>rfl⟩
    simp only [ht] at e ⊢
    --> e : ∀ (a : ℕ), c1 i a = c0 i a - ∑ x ∈ range i, t x * c1 x a
    --> ⊢ B (c1 i) v = B (c0 i) v - ∑ x ∈ range i, t x * B (c1 x) v
    simp only [B,e,sub_mul,sum_sub_distrib,sum_mul,mul_sum,sum_comm (t:=range i),mul_assoc]
  have O (i) : i<22→∀ j< i,B (c1 i) (c1 j)=0 := by
    induction i using Nat.strong_induction_on with | _ i ih => ?_
    --> ih : ∀ m < i, m < 22 → ∀ j < m, B (c1 m) (c1 j) = 0
    intro hi j hj
    --> hj✝ : j✝ < 22;  hi : i < 22;  hj : j < i
    rw [L,sum_eq_single_of_mem j (mem_range.2 hj)]
    --> ⊢ B (c0 i) (c1 j) - B (c0 i) (c1 j) / nr j * B (c1 j) (c1 j) = 0
    · exact sub_eq_zero.2 (div_mul_cancel₀ _ (p j (by omega)).ne').symm
    --> ⊢ ∀ b ∈ range i, b ≠ j → B (c0 i) (c1 b) / nr b * B (c1 b) (c1 j) = 0
    intro k hk n; rw [mem_range] at hk
    --> k : ℕ;  hk : k < i;  n : k ≠ j  ⊢ B (c0 i) (c1 k) / nr k * B (c1 k) (c1 j) = 0
    rcases n.lt_or_gt with n|n
    --> n : k < j
    · rw [sy (c1 k),ih j hj (by omega) k n,mul_zero]
    --> n : j < k
    · rw [ih k hk (by omega) j n,mul_zero]
  have : con i j Sab=B (c1 i) (c1 j)/(√(nr i)*√(nr j)) := by
    rw [con,sum_comm]; simp only [B,c2,sum_mul,sum_div]; sc; /-> x✝² : x✝³ ∈ range 133;  x✝ : x✝¹ ∈ range 133  ⊢ c1 i x✝¹ / √(nr i) * (c1 j x✝³ / √(nr j)) * Sab x✝¹ x✝³ = c1 i x✝¹ * Sab x✝¹ x✝³ * c1 j x✝³ / (√(nr i) * √(nr j)) -/ ring
  rw [this]; rcases lt_trichotomy i j with h|rfl|h
  --> h : i < j  ⊢ B (c1 i) (c1 j) / (√(nr i) * √(nr j)) = if i = j then 1 else 0
  · rw [sy,O j hj i h]; /-> ⊢ 0 / (√(nr i) * √(nr j)) = if i = j then 1 else 0 -/ simp [h.ne]
  --> hj : i < 22;  this : con i i Sab = B (c1 i) (c1 i) / (√(nr i) * √(nr i))
  --> ⊢ B (c1 i) (c1 i) / (√(nr i) * √(nr i)) = if i = i then 1 else 0
  · rw [Real.mul_self_sqrt (p i hi).le,if_pos rfl]; /-> ⊢ B (c1 i) (c1 i) / nr i = 1 -/ exact div_self (p i hi).ne'
  --> h : j < i  ⊢ B (c1 i) (c1 j) / (√(nr i) * √(nr j)) = if i = j then 1 else 0
  · rw [O i hi j h]; simp [h.ne']
lemma half (f:ℕ→ℕ→ℝ) (n) : ∑ a∈range n,∑ b∈range n,f a b=∑ a∈range n,∑ b∈range (a+1),hw a b*(f a b+f b a) := by
  induction n with
  --> ⊢ ∑ a ∈ range 0, ∑ b ∈ range 0, f a b = ∑ a ∈ range 0, ∑ b ∈ range (a + 1), hw a b * (f a b + f b a)
  | zero => simp
  | succ n ih =>
    --> ih : ∑ a ∈ range n, ∑ b ∈ range n, f a b = ∑ a ∈ range n, ∑ b ∈ range (a + 1), hw a b * (f a b + f b a)
    --> ⊢ ∑ a ∈ range (n + 1), ∑ b ∈ range (n + 1), f a b = ∑ a ∈ range (n + 1), …
    have : ∑ b∈range n,hw n b*(f n b+f b n)=∑ b∈range n,(f n b+f b n) := sum_congr rfl fun b q=>by simp [hw,(mem_range.1 q).ne']
    simp only [sum_range_succ _ n,this,sum_add_distrib,ih]; rw [show hw n n=1/2 by norm_num [hw]]; /-> ⊢ ∑ a ∈ range n, … + ∑ x ∈ range n, f x n + (∑ b ∈ range n, f n b + f n n) = ∑ a ∈ range n, ∑ b ∈ range (a + 1), hw a b * (f a b + f b a) + (∑ b ∈ range n, f n b + ∑ x ∈ range n, f x n + 1 / 2 * (f n n + f n n)) -/ ring

lemma ersy (H:Facts) {a b c d} (ha:a<133) (hb:b<133) (hc:c<133) (hd:d<133) : eri a b c d=eri c d a b := by
  have K (x y t q:ℝ) (hx:0<x) (hy:0<y) (ht:0 ≤ t) : cf (y+t)*ov x (y*t/(y+t)) q=Real.sqrt (Real.pi^2/(x*y+(x+y)*t))^3*Real.exp (-(x*y*t/(x*y+(x+y)*t))*q) := by
    unfold ov cf
    --> ⊢ √(Real.pi / (y + t)) ^ 3 * (√(Real.pi / (x + y * t / (y + t))) ^ 3 * Real.exp (-(x * (y * t / (y + t)) / (x + y * t / (y + t))) * q)) = …
    rw [←mul_assoc,←mul_pow,←Real.sqrt_mul (by positivity)]
    --> ⊢ √(Real.pi / (y + t) * (Real.pi / (x + y * t / (y + t)))) ^ 3 * … = …
    congr 3 <;> field_simp <;> ring
  have p := H.2.2.2.2.1.1
  --> p : ∀ a < 133, 0 < ea a
  have x := add_pos (p a ha) (p b hb)
  --> x : 0 < ea a + ea b
  have y := add_pos (p c hc) (p d hd)
  --> y : 0 < ea c + ea d
  simp only [eri]
  --> ⊢ Kab a b * Kab c d * ∑ k ∈ range 14, e1 c d k * ov (ea a + ea b) (e2 c d k) (∑ k ∈ range 3, (Cab a b k - Cab c d k) ^ 2) = Kab c d * Kab a b * ∑ k ∈ range 14, e1 a b k * ov (ea c + ea d) (e2 a b k) (∑ k ∈ range 3, (Cab c d k - Cab a b k) ^ 2)
  rw [mul_comm (Kab a b)]
  --> ⊢ Kab c d * Kab a b * … = …
  refine congrArg _ (sum_congr rfl fun k hk=>?_)
  --> k : ℕ;  hk : k ∈ range 14
  --> ⊢ e1 c d k * ov (ea a + ea b) (e2 c d k) (∑ k ∈ range 3, (Cab a b k - Cab c d k) ^ 2) = e1 a b k * ov (ea c + ea d) (e2 a b k) (∑ k ∈ range 3, (Cab c d k - Cab a b k) ^ 2)
  have t := (H.2.1 k (mem_range.1 hk)).2
  --> t : 0 ≤ tu k
  simp only [e1,e2,mul_assoc (cu k)]
  --> ⊢ cu k * (cf (ea c + ea d + tu k) * ov (ea a + ea b) ((ea c + ea d) * tu k / (ea c + ea d + tu k)) …) = cu k * (cf (ea a + ea b + tu k) * ov (ea c + ea d) ((ea a + ea b) * tu k / (ea a + ea b + tu k)) …)
  rw [K _ _ _ _ x y t,K _ _ _ _ y x t,mul_comm (ea a+ea b),add_comm (ea a+ea b)]
  simp only [sub_sq_comm (Cab a b _)]
lemma EEold (H:Facts) : EE=∑ a∈range 133,∑ b∈range (a+1),hw a b*∑ c∈range 133,∑ d∈range (c+1),hw c d*((8*Pm a b*Pm c d-2*Pm a c*Pm b d-2*Pm a d*Pm b c)*eri a b c d) := by
  have K (s:Finset ℕ) (F:ℕ→ℕ→ℝ) (h:∀ a∈s,∀ c∈s,F c a=F a c) : ∑ a∈s,∑ c∈s,(if c ≤ a then 2*hw a c else 0)*F a c=∑ a∈s,∑ c∈s,F a c := by
    have e : ∑ a∈s,∑ c∈s,((if c ≤ a then 2*hw a c else 0)*F a c+(if a ≤ c then 2*hw c a else 0)*F c a)=∑ a∈s,∑ c∈s,(F a c+F a c) := by
      refine sum_congr rfl fun a p=>sum_congr rfl fun c q=>?_
      --> a : ℕ;  p : a ∈ s;  c : ℕ;  q : c ∈ s
      --> ⊢ (if c ≤ a then 2 * hw a c else 0) * F a c + (if a ≤ c then 2 * hw c a else 0) * F c a = F a c + F a c
      rw [h a p c q]; unfold hw; /-> ⊢ (if c ≤ a then 2 * if a = c then 0.5 else 1 else 0) * F a c + (if a ≤ c then 2 * if c = a then 0.5 else 1 else 0) * F a c = F a c + F a c -/ split_ifs <;> first | omega | ring
    simp only [sum_add_distrib] at e
    --> e : ∑ x ∈ s, ∑ x_1 ∈ s, (if x_1 ≤ x then 2 * hw x x_1 else 0) * F x x_1 + ∑ x ∈ s, ∑ x_1 ∈ s, (if x ≤ x_1 then 2 * hw x_1 x else 0) * F x_1 x = ∑ x ∈ s, ∑ x_1 ∈ s, F x x_1 + ∑ x ∈ s, ∑ x_1 ∈ s, F x x_1
    rw [sum_comm (f:=fun a c=>(if a ≤ c then 2*hw c a else 0)*F c a)] at e
    --> e : … + ∑ y ∈ s, ∑ x ∈ s, (if x ≤ y then 2 * hw y x else 0) * F y x = …
    linarith only [e]
  have P (a b) : Pm a b=Pm b a := sum_congr rfl fun _ _=>mul_comm _ _
  refine Eq.trans ?_ ((K (range 133) (fun a c=>∑ b∈range (a+1),hw a b*∑ d∈range (c+1),hw c d*((8*Pm a b*Pm c d-2*Pm a c*Pm b d-2*Pm a d*Pm b c)*eri a b c d)) ?_).trans ?_)
  --> ⊢ EE = ∑ a ∈ range 133, ∑ c ∈ range 133, (if c ≤ a then 2 * hw a c else 0) * ∑ b ∈ range (a + 1), hw a b * …
  · unfold EE
    --> ⊢ (∑ a ∈ range 133, ∑ b ∈ range (a + 1), hw a b * ∑ c ∈ range 133, if c ≤ a then 2 * hw a c * … else 0) = ∑ a ∈ range 133, ∑ c ∈ range 133, (if c ≤ a then 2 * hw a c else 0) * ∑ b ∈ range (a + 1), hw a b * ∑ d ∈ range (c + 1), hw c d * ((8 * Pm a b * Pm c d - 2 * Pm a c * Pm b d - 2 * Pm a d * Pm b c) * eri a b c d)
    refine sum_congr rfl fun a _=>?_
    --> a : ℕ;  x✝ : a ∈ range 133  ⊢ (∑ b ∈ range (a + 1), …) = …
    simp only [mul_sum (range 133),mul_sum (range (a+1))]
    --> ⊢ (∑ x ∈ range (a + 1), ∑ i ∈ range 133, hw a x * if i ≤ a then 2 * hw a i * ∑ d ∈ range (i + 1), hw i d * ((8 * Pm a x * Pm i d - 2 * Pm a i * Pm x d - 2 * Pm a d * Pm x i) * eri a x i d) else 0) = ∑ x ∈ range 133, ∑ i ∈ range (a + 1), (if x ≤ a then 2 * hw a x else 0) * (hw a i * ∑ d ∈ range (x + 1), hw x d * ((8 * Pm a i * Pm x d - 2 * Pm a x * Pm i d - 2 * Pm a d * Pm i x) * eri a i x d))
    rw [sum_comm]
    --> ⊢ (∑ y ∈ range 133, ∑ x ∈ range (a + 1), hw a x * if y ≤ a then 2 * hw a y * ∑ d ∈ range (y + 1), hw y d * ((8 * Pm a x * Pm y d - 2 * Pm a y * Pm x d - 2 * Pm a d * Pm x y) * eri a x y d) else 0) = …
    refine sum_congr rfl fun c _=>sum_congr rfl fun b _=>?_
    --> c : ℕ;  x✝¹ : c ∈ range 133;  b : ℕ;  x✝ : b ∈ range (a + 1)
    --> ⊢ (hw a b * if c ≤ a then 2 * hw a c * ∑ d ∈ range (c + 1), hw c d * ((8 * Pm a b * Pm c d - 2 * Pm a c * Pm b d - 2 * Pm a d * Pm b c) * eri a b c d) else 0) = (if c ≤ a then 2 * hw a c else 0) * (hw a b * ∑ d ∈ range (c + 1), hw c d * ((8 * Pm a b * Pm c d - 2 * Pm a c * Pm b d - 2 * Pm a d * Pm b c) * eri a b c d))
    split_ifs
    --> h✝ : c ≤ a  ⊢ hw a b * (2 * hw a c * …) = 2 * hw a c * …
    · exact mul_left_comm _ _ _
    --> h✝ : ¬c ≤ a  ⊢ hw a b * 0 = 0 * …
    · simp
  --> ⊢ ∀ a ∈ range 133, ∀ c ∈ range 133, ∑ b ∈ range (c + 1), hw c b * ∑ d ∈ range (a + 1), hw a d * ((8 * Pm c b * Pm a d - 2 * Pm c a * Pm b d - 2 * Pm c d * Pm b a) * eri c b a d) = ∑ b ∈ range (a + 1), hw a b * …
  · intro a ha c hc
    --> a : ℕ;  ha : a ∈ range 133;  c : ℕ;  hc : c ∈ range 133
    simp only [mul_sum]
    --> ⊢ ∑ x ∈ range (c + 1), ∑ i ∈ range (a + 1), hw c x * (hw a i * ((8 * Pm c x * Pm a i - 2 * Pm c a * Pm x i - 2 * Pm c i * Pm x a) * eri c x a i)) = ∑ x ∈ range (a + 1), ∑ i ∈ range (c + 1), hw a x * (hw c i * ((8 * Pm a x * Pm c i - 2 * Pm a c * Pm x i - 2 * Pm a i * Pm x c) * eri a x c i))
    rw [sum_comm]
    --> ⊢ ∑ y ∈ range (a + 1), ∑ x ∈ range (c + 1), hw c x * (hw a y * ((8 * Pm c x * Pm a y - 2 * Pm c a * Pm x y - 2 * Pm c y * Pm x a) * eri c x a y)) = …
    refine sum_congr rfl fun b hb=>sum_congr rfl fun d hd=>?_
    --> b : ℕ;  hb : b ∈ range (a + 1);  d : ℕ;  hd : d ∈ range (c + 1)
    --> ⊢ hw c d * (hw a b * ((8 * Pm c d * Pm a b - 2 * Pm c a * Pm d b - 2 * Pm c b * Pm d a) * eri c d a b)) = hw a b * (hw c d * ((8 * Pm a b * Pm c d - 2 * Pm a c * Pm b d - 2 * Pm a d * Pm b c) * eri a b c d))
    rw [mem_range] at ha hb hc hd
    --> ha : a < 133;  hc : c < 133;  hb : b < a + 1;  hd : d < c + 1
    rw [ersy H ha (show b<133 by omega) hc (show d<133 by omega),P c a,P d b,P c b,P d a]; /-> ⊢ hw c d * (hw a b * ((8 * Pm c d * Pm a b - 2 * Pm a c * Pm b d - 2 * Pm b c * Pm a d) * eri c d a b)) = hw a b * (hw c d * (… * eri c d a b)) -/ ring
  --> ⊢ ∑ a ∈ range 133, ∑ c ∈ range 133, ∑ b ∈ range (a + 1), hw a b * … = ∑ a ∈ range 133, ∑ b ∈ range (a + 1), hw a b * ∑ c ∈ range 133, ∑ d ∈ range (c + 1), hw c d * ((8 * Pm a b * Pm c d - 2 * Pm a c * Pm b d - 2 * Pm a d * Pm b c) * eri a b c d)
  · refine sum_congr rfl fun a _=>?_
    --> a : ℕ;  x✝ : a ∈ range 133
    --> ⊢ ∑ c ∈ range 133, ∑ b ∈ range (a + 1), hw a b * ∑ d ∈ range (c + 1), hw c d * ((8 * Pm a b * Pm c d - 2 * Pm a c * Pm b d - 2 * Pm a d * Pm b c) * eri a b c d) = ∑ b ∈ range (a + 1), hw a b * ∑ c ∈ range 133, ∑ d ∈ range (c + 1), hw c d * ((8 * Pm a b * Pm c d - 2 * Pm a c * Pm b d - 2 * Pm a d * Pm b c) * eri a b c d)
    rw [sum_comm]; /-> ⊢ ∑ y ∈ range (a + 1), ∑ x ∈ range 133, hw a y * ∑ d ∈ range (x + 1), hw x d * ((8 * Pm a y * Pm x d - 2 * Pm a x * Pm y d - 2 * Pm a d * Pm y x) * eri a y x d) = … -/ simp only [mul_sum]
lemma EEe (H:Facts) : EE=∑ a∈range 133,∑ b∈range 133,∑ c∈range 133,∑ d∈range 133,(2*(Pm a b*Pm c d)-Pm a d*Pm b c)*eri a b c d := by
  have P (a b) : Pm a b=Pm b a := by simp only [Pm,mul_comm]
  have x (a b c d) : eri b a c d=eri a b c d := by simp only [eri,Ks b a,Cs b a,add_comm (ea b)]
  have y (a b c d) : eri a b d c=eri a b c d := by simp only [eri,e1,e2,Ks d c,Cs d c,add_comm (ea d)]
  rw [half,EEold H]; refine sum_congr rfl fun a _=>sum_congr rfl fun b _=>congrArg _ ?_
  --> a : ℕ;  x✝¹ : a ∈ range 133;  b : ℕ;  x✝ : b ∈ range (a + 1)
  --> ⊢ ∑ c ∈ range 133, ∑ d ∈ range (c + 1), hw c d * ((8 * Pm a b * Pm c d - 2 * Pm a c * Pm b d - 2 * Pm a d * Pm b c) * eri a b c d) = … + ∑ c ∈ range 133, ∑ d ∈ range 133, (2 * (Pm b a * Pm c d) - Pm b d * Pm a c) * eri b a c d
  simp only [←sum_add_distrib]; rw [half]; refine sum_congr rfl fun c _=>sum_congr rfl fun d _=>?_
  --> c : ℕ;  x✝¹ : c ∈ range 133;  d : ℕ;  x✝ : d ∈ range (c + 1)
  --> ⊢ … = hw c d * (… + … + ((2 * (Pm a b * Pm d c) - Pm a c * Pm b d) * eri a b d c + (2 * (Pm b a * Pm d c) - Pm b c * Pm a d) * eri b a d c))
  simp only [x a b,y a b c d,P b a,P d c]; /-> ⊢ … = hw c d * (… + (2 * (Pm a b * Pm c d) - Pm b d * Pm a c) * eri a b c d + ((2 * (Pm a b * Pm c d) - Pm a c * Pm b d) * eri a b c d + (2 * (Pm a b * Pm c d) - Pm b c * Pm a d) * eri a b c d)) -/ ring
lemma s44 (f:ℕ→ℝ) : ∑ a:Fin 44,f a=∑ a∈range 22,(f a+f (22+a)) := by
  rw [←sum_range,sum_add_distrib]; exact sum_range_add f 22 22
lemma trc (M) : ∑ a:Fin 44,con (a.val%22) (a.val%22) M=2*∑ a∈range 133,∑ b∈range 133,Pm a b*M a b := by
  rw [s44 fun a=>con (a%22) (a%22) M]
  --> ⊢ ∑ a ∈ range 22, (con (a % 22) (a % 22) M + con ((22 + a) % 22) ((22 + a) % 22) M) = …
  simp only [Pm,sum_mul,sum_comm (s:=range 133) (t:=range 22)]
  --> ⊢ … = 2 * ∑ y ∈ range 22, ∑ x ∈ range 133, ∑ x_1 ∈ range 133, c2 y x * c2 y x_1 * M x x_1
  rw [mul_sum]; refine sum_congr rfl fun a q=>?_
  --> a : ℕ;  q : a ∈ range 22
  --> ⊢ con (a % 22) (a % 22) M + … = 2 * ∑ x ∈ range 133, ∑ x_1 ∈ range 133, c2 a x * c2 a x_1 * M x x_1
  rw [Nat.add_mod_left,Nat.mod_eq_of_lt (mem_range.1 q),two_mul,con]
lemma upper (H:Facts) : quantity≤ UB := by
  obtain ⟨_⟩ := nonempty_fintype GG
  --> val✝ : Fintype ↥GG
  have S (i j) : HI (fun x=>orb i x*orb j x) (con i j Sab) := (bil (w:=fun _=>1) (f:=pr) (fun a p b q=>(ga2 (pp H a p b q) (XA a) (XA b)).to (fun _=>(one_mul _).symm) (show _=Sab a b by rw [Sab,dabe])) i j).to (fun _=>one_mul _) rfl
  have T (k i j) := bil (fun a p b q=>kin H a p b q k) i j
  --> T : ∀ (k : Fin 3) (i j : ℕ), HI (fun x => 1 * ((∑ a ∈ range 133, c2 i a * (fderiv ℝ (pr a) x) (ee k)) * ∑ a ∈ range 133, c2 j a * (fderiv ℝ (pr a) x) (ee k))) (con i j (Tk k))
  simp only [←orbd,one_mul] at T
  --> T : ∀ (k : Fin 3) (i j : ℕ), HI (fun x => (fderiv ℝ (orb i) x) (ee k) * (fderiv ℝ (orb j) x) (ee k)) (con i j (Tk k))
  have V (i) : ∫ x,vn x*(orb i x*orb i x)=_ := (bil (nuc H) i i).2
  --> V : ∀ (i : ℕ), ∫ (x : Space), vn x * (orb i x * orb i x) = con i i Nab
  have J (i j k l) : J2 ve (orb i) (orb j) (orb k) (orb l)=con i j fun a b=>con k l (eri a b) := by
    have e (y) : ∫ z,ve y z*(orb k z*orb l z)=_ := (bil (fun a p b q=>er1 H a p b q y) k l).2
    --> e : ∀ (y : Space), ∫ (z : Space), ve y z * (orb k z * orb l z) = con k l fun a b => pot a b y
    simp only [J2,e,mul_comm (orb i _*orb j _)]
    --> ⊢ ∫ (y : Space), (con k l fun a b => pot a b y) * (orb i y * orb j y) = con i j fun a b => con k l (eri a b)
    refine (bil (f:=pr) (fun a p b q=>?_) i j).2
    --> a : ℕ;  p : a < 133;  b : ℕ;  q : b < 133
    --> ⊢ HI (fun x => (con k l fun a b => pot a b x) * (pr a x * pr b x)) (con k l (eri a b))
    exact (HI.rg 133 fun c r=>HI.rg 133 fun d s=>(er2 H a p b q c r d s).mul (c2 k c*c2 l d)).to (fun x=>by simp only [con,sum_mul,mul_assoc]) rfl
  have Q := hf (φ:=fun a=>orb (a.val%22)) H (fun a b s=>(S _ _).to (fun _=>rfl) (by rw [ortho H (by omega) (by omega)]; exact if_congr (by omega) rfl rfl)) (fun a=>ContDiff.sum fun _ _=>contDiff_const.mul (gas _ _)) (fun _ _=>(S _ _).1) (fun k _ _=>(T k _ _).1)
  --> Q : quantity ≤ ((EN + 2e-3 + 0.50004 * ∑ a, ∑ k, ∫ (y : Space), (fderiv ℝ (orb (↑a % 22)) y) (ee k) * (fderiv ℝ (orb (↑a % 22)) y) (ee k)) - ∑ a, ∫ (y : Space), vn y * (orb (↑a % 22) y * orb (↑a % 22) y)) + (∑ a, ∑ b, (J2 ve (orb (↑a % 22)) (orb (↑a % 22)) (orb (↑b % 22)) (orb (↑b % 22)) - if ↑a < 22 ↔ ↑b < 22 then J2 ve (orb (↑a % 22)) (orb (↑b % 22)) (orb (↑b % 22)) (orb (↑a % 22)) else 0)) / 2
  have t (i) : ∑ k,con i i (Tk k)=con i i Tab := by
    unfold con; rw [sum_comm]; refine sum_congr rfl fun a p=>?_
    --> a : ℕ;  p : a ∈ range 133
    --> ⊢ ∑ x, ∑ b ∈ range 133, c2 i a * c2 i b * Tk x a b = ∑ b ∈ range 133, c2 i a * c2 i b * Tab a b
    rw [sum_comm]; refine sum_congr rfl fun b q=>?_
    --> b : ℕ;  q : b ∈ range 133  ⊢ ∑ x, c2 i a * c2 i b * Tk x a b = c2 i a * c2 i b * Tab a b
    rw [←mul_sum,Tks H a (mem_range.1 p) b (mem_range.1 q)]
  simp only [fun k i=>(T k i i).2,V,t,trc] at Q
  --> Q : quantity ≤ EN + 2e-3 + 0.50004 * (2 * ∑ a ∈ range 133, ∑ b ∈ range 133, Pm a b * Tab a b) - 2 * ∑ a ∈ range 133, ∑ b ∈ range 133, Pm a b * Nab a b + …
  let X := fun a b:ℕ=>J2 ve (orb (a%22)) (orb (a%22)) (orb (b%22)) (orb (b%22))-if (a<22↔b<22) then J2 ve (orb (a%22)) (orb (b%22)) (orb (b%22)) (orb (a%22)) else 0
  have e : ∑ a:Fin 44,∑ b:Fin 44,X a b=2*EE := by
    have u (a b c d) : (2*(Pm a b*Pm c d)-Pm a d*Pm b c)*eri a b c d=∑ i∈range 22,∑ j∈range 22,(2*(c2 i a*c2 i b*(c2 j c*c2 j d*eri a b c d))-c2 i a*c2 j b*(c2 j c*c2 i d*eri a b c d)) := by
      simp only [Pm,sum_mul_sum]; simp only [mul_sum,←sum_sub_distrib,sum_mul]; refine sum_congr rfl fun _ _=>sum_congr rfl fun _ _=>?_; /-> x✝² : x✝³ ∈ range 22;  x✝ : x✝¹ ∈ range 22  ⊢ (2 * (c2 x✝³ a * c2 x✝³ b * (c2 x✝¹ c * c2 x✝¹ d)) - c2 x✝³ a * c2 x✝³ d * (c2 x✝¹ b * c2 x✝¹ c)) * eri a b c d = 2 * (c2 x✝³ a * c2 x✝³ b * (c2 x✝¹ c * c2 x✝¹ d * eri a b c d)) - c2 x✝³ a * c2 x✝¹ b * (c2 x✝¹ c * c2 x✝³ d * eri a b c d) -/ ring
    rw [s44 fun a=>∑ b:Fin 44,X a b,EEe H]
    --> ⊢ ∑ a ∈ range 22, (∑ b, X a ↑b + ∑ b, X (22 + a) ↑b) = 2 * ∑ a ∈ range 133, ∑ b ∈ range 133, ∑ c ∈ range 133, ∑ d ∈ range 133, (2 * (Pm a b * Pm c d) - Pm a d * Pm b c) * eri a b c d
    simp only [u,sum_comm (s:=range 133) (t:=range 22)]
    --> ⊢ … = 2 * ∑ x ∈ range 22, ∑ y ∈ range 22, ∑ x_1 ∈ range 133, ∑ x_2 ∈ range 133, ∑ x_3 ∈ range 133, ∑ x_4 ∈ range 133, (2 * (c2 x x_1 * c2 x x_2 * (c2 y x_3 * c2 y x_4 * eri x_1 x_2 x_3 x_4)) - c2 x x_1 * c2 y x_2 * (c2 y x_3 * c2 x x_4 * eri x_1 x_2 x_3 x_4))
    rw [mul_sum]; refine sum_congr rfl fun i p=>?_
    --> i : ℕ;  p : i ∈ range 22
    --> ⊢ ∑ b, X i ↑b + ∑ b, X (22 + i) ↑b = 2 * ∑ y ∈ range 22, ∑ x ∈ range 133, ∑ x_1 ∈ range 133, ∑ x_2 ∈ range 133, ∑ x_3 ∈ range 133, (2 * (c2 i x * c2 i x_1 * (c2 y x_2 * c2 y x_3 * eri x x_1 x_2 x_3)) - c2 i x * c2 y x_1 * (c2 y x_2 * c2 i x_3 * eri x x_1 x_2 x_3))
    rw [s44,s44,←sum_add_distrib,mul_sum]; refine sum_congr rfl fun j q=>?_
    --> j : ℕ;  q : j ∈ range 22
    --> ⊢ X i j + X i (22 + j) + (X (22 + i) j + X (22 + i) (22 + j)) = 2 * ∑ x ∈ range 133, ∑ x_1 ∈ range 133, ∑ x_2 ∈ range 133, ∑ x_3 ∈ range 133, (2 * (c2 i x * c2 i x_1 * (c2 j x_2 * c2 j x_3 * eri x x_1 x_2 x_3)) - c2 i x * c2 j x_1 * (c2 j x_2 * c2 i x_3 * eri x x_1 x_2 x_3))
    rw [mem_range] at p q
    --> p : i < 22;  q : j < 22
    simp only [sum_sub_distrib,←mul_sum]
    --> ⊢ … = 2 * (2 * ∑ i_1 ∈ range 133, ∑ i_2 ∈ range 133, c2 i i_1 * c2 i i_2 * ∑ i ∈ range 133, ∑ i_3 ∈ range 133, c2 j i * c2 j i_3 * eri i_1 i_2 i i_3 - ∑ x ∈ range 133, ∑ x_1 ∈ range 133, c2 i x * c2 j x_1 * ∑ i_1 ∈ range 133, ∑ i_2 ∈ range 133, c2 j i_1 * c2 i i_2 * eri x x_1 i_1 i_2)
    simp [X,Nat.mod_eq_of_lt,p,q,J,con]; ring
  simp only [X] at e
  --> e : ∑ x, ∑ x_1, (J2 ve (orb (↑x % 22)) (orb (↑x % 22)) (orb (↑x_1 % 22)) (orb (↑x_1 % 22)) - if ↑x < 22 ↔ ↑x_1 < 22 then J2 ve (orb (↑x % 22)) (orb (↑x_1 % 22)) (orb (↑x_1 % 22)) (orb (↑x % 22)) else 0) = 2 * EE
  rw [e] at Q; unfold UB ET EV; /-> Q : quantity ≤ … + 2 * EE / 2  ⊢ quantity ≤ EN + 1.00008 * ∑ a ∈ range 133, ∑ b ∈ range 133, Pm a b * Tab a b - 2 * ∑ a ∈ range 133, ∑ b ∈ range 133, Pm a b * Nab a b + EE + 2e-3 -/ linarith only [Q]

theorem main : Facts → Claim (-275.715) ∧ ¬Claim (-221.571) := by
  intro H
  --> H : Facts
  have u := upper H
  --> u : quantity ≤ UB
  obtain ⟨a,b,-⟩ := H.2.2.2.2.2.2.2.2.2.2.2.2.2
  --> a : -275.715 ≤ LB;  b : UB < -221.571
  refine ⟨?_,fun h=>by unfold Claim at h; /-> h : -221.571 ≤ quantity  ⊢ False -/ linarith only [h,u,b]⟩
  --> ⊢ Claim (-275.715)
  have e : quantity=sInf (SS.energy '' setOf SS.IsState) := rfl
  unfold Claim
  --> ⊢ -275.715 ≤ quantity
  rw [e] at u ⊢
  --> u : sInf (SS.energy '' setOf SS.IsState) ≤ UB  ⊢ -275.715 ≤ sInf (SS.energy '' setOf SS.IsState)
  refine le_csInf ?_ ?_
  --> ⊢ (SS.energy '' setOf SS.IsState).Nonempty
  · by_contra n
    --> n : ¬(SS.energy '' setOf SS.IsState).Nonempty  ⊢ False
    rw [Set.not_nonempty_iff_eq_empty.1 n,Real.sInf_empty] at u
    --> u : 0 ≤ UB
    linarith only [u,b]
  --> ⊢ ∀ b ∈ SS.energy '' setOf SS.IsState, -275.715 ≤ b
  · rintro _ ⟨f,h,rfl⟩
    --> f : (Fin 44 → Space) → ℝ;  h : f ∈ setOf SS.IsState  ⊢ -275.715 ≤ SS.energy f
    linarith only [a,lower H h]
```
